# Restricted Hartree-Fock energy of C₄H₇B: bounds proved in Lean

## Problem

I want rigorous lower and upper bounds on the restricted Hartree-Fock energy of the molecule C₄H₇B (SMILES C=CC=BC), in hartree. I mean the global infimum over 18 real orthonormal orbitals that each hold two electrons, with no spatial symmetry imposed. The model is nonrelativistic, with no basis set. The nuclei are fixed points, and the energy includes their repulsion. The Lean file below gives their positions in bohr.

## Result

The exact value is between -212.959 and -180.157. The bounds differ by 15% of the size of the lower one.

## The claim in Lean 4

```lean
import Mathlib

open MeasureTheory

abbrev Space := EuclideanSpace ℝ (Fin 3)

/-- `N` quantum particles: their masses, their potential energy, and a condition on their wave function. -/
structure Particles (N : ℕ) where
  mass : Fin N → ℝ
  potential : (Fin N → Space) → ℝ
  Allowed : ((Fin N → Space) → ℝ) → Prop

def Particles.IsState {N : ℕ} (S : Particles N) (ψ : (Fin N → Space) → ℝ) : Prop :=
  ContDiff ℝ (⊤ : ℕ∞) ψ ∧ HasCompactSupport ψ ∧ S.Allowed ψ ∧ ∫ x, ψ x ^ 2 = 1

noncomputable def kinetic {N : ℕ} (mass : Fin N → ℝ) (ψ : (Fin N → Space) → ℝ)
    (x : Fin N → Space) : ℝ :=
  ∑ i, ∑ k, fderiv ℝ ψ x (Pi.single i (EuclideanSpace.single k 1)) ^ 2 / (2 * mass i)

noncomputable def Particles.energy {N : ℕ} (S : Particles N) (ψ : (Fin N → Space) → ℝ) : ℝ :=
  ∫ x, (kinetic S.mass ψ x + S.potential x * ψ x ^ 2)

noncomputable def Particles.groundEnergy {N : ℕ} (S : Particles N) : ℝ :=
  sInf (S.energy '' {ψ | S.IsState ψ})

/-- The Pauli principle for electrons, of which the first `up` have spin up and the rest spin down. -/
def Pauli {N : ℕ} (up : ℕ) (ψ : (Fin N → Space) → ℝ) : Prop :=
  ∀ i j : Fin N, i ≠ j → (i.val < up ↔ j.val < up) → ∀ x, ψ (x ∘ Equiv.swap i j) = -ψ x

/-- The Coulomb energy of electrons at `x`, among nuclei given as (charge, position). -/
noncomputable def coulomb {N : ℕ} (nuclei : List (ℝ × Space)) (x : Fin N → Space) : ℝ :=
  ∑ i, ((∑ j ∈ Finset.Iio i, 1 / ‖x i - x j‖) - (nuclei.map fun n => n.1 / ‖x i - n.2‖).sum)

/-- The Coulomb repulsion of the nuclei, with each pair counted once. -/
noncomputable def nuclearRepulsion : List (ℝ × Space) → ℝ
  | [] => 0
  | n :: rest => (rest.map fun m => n.1 * m.1 / ‖n.2 - m.2‖).sum + nuclearRepulsion rest

/-- `N` electrons, `up` of them with spin up, among fixed nuclei. -/
noncomputable def molecule (N up : ℕ) (nuclei : List (ℝ × Space)) : Particles N where
  mass _ := 1
  potential x := coulomb nuclei x + nuclearRepulsion nuclei
  Allowed := Pauli up

/-- The same particles, with a further condition on their wave function. -/
def Particles.restrict {N : ℕ} (S : Particles N) (P : ((Fin N → Space) → ℝ) → Prop) : Particles N :=
  { S with Allowed := fun ψ => S.Allowed ψ ∧ P ψ }

/-- The same particles, with `V` added to their potential energy. -/
def Particles.perturb {N : ℕ} (S : Particles N) (V : (Fin N → Space) → ℝ) : Particles N :=
  { S with potential := fun x => S.potential x + V x }

/-- The energy levels, by the min-max principle. They are counted from 0, with multiplicity. -/
noncomputable def Particles.level {N : ℕ} (S : Particles N) (k : ℕ) : ℝ :=
  sInf {E | ∃ ψ : Fin (k + 1) → (Fin N → Space) → ℝ, ∀ c : Fin (k + 1) → ℝ, ∑ a, c a ^ 2 = 1 →
    S.IsState (∑ a, c a • ψ a) ∧ S.energy (∑ a, c a • ψ a) ≤ E}

noncomputable def mean {N : ℕ} (f ψ : (Fin N → Space) → ℝ) : ℝ :=
  ∫ x, f x * ψ x ^ 2

/-- The value of `A` in the ground state, or its least value if there are several: the lower limit of
`A ψ` as the energy of `ψ` tends to the lowest. -/
noncomputable def Particles.groundValue {N : ℕ} (S : Particles N) (A : ((Fin N → Space) → ℝ) → ℝ) : ℝ :=
  sSup {a | ∃ ε > 0, ∀ ψ, S.IsState ψ → S.energy ψ ≤ S.groundEnergy + ε → a ≤ A ψ}

noncomputable def gradientEnergy (φ : Space → ℝ) : ℝ :=
  ∫ r, ∑ k, fderiv ℝ φ r (EuclideanSpace.single k 1) ^ 2 / 2

noncomputable def selfRepulsion (ρ : Space → ℝ) : ℝ :=
  (∫ r, ∫ r', ρ r * ρ r' / ‖r - r'‖) / 2

/-- The classical Coulomb energy of the nuclei and of electrons with the density `ρ`. -/
noncomputable def electrostatic (nuclei : List (ℝ × Space)) (ρ : Space → ℝ) : ℝ :=
  nuclearRepulsion nuclei + selfRepulsion ρ - ∫ r, (nuclei.map fun n => n.1 / ‖r - n.2‖).sum * ρ r

def AreOrbitals {n : ℕ} (φ : Fin n → Space → ℝ) : Prop :=
  (∀ i, ContDiff ℝ (⊤ : ℕ∞) (φ i) ∧ HasCompactSupport (φ i)) ∧
    ∀ i j, ∫ r, φ i r * φ j r = if i = j then 1 else 0

/-- The kinetic and exchange energy of the electrons of one spin. -/
noncomputable def oneSpin {n : ℕ} (φ : Fin n → Space → ℝ) : ℝ :=
  (∑ i, gradientEnergy (φ i)) - ∑ i, ∑ j, selfRepulsion (φ i * φ j)

/-- The energy of the Slater determinant with the spin-up orbitals `α` and the spin-down orbitals `β`. -/
noncomputable def hartreeFock {n m : ℕ} (nuclei : List (ℝ × Space)) (α : Fin n → Space → ℝ)
    (β : Fin m → Space → ℝ) : ℝ :=
  oneSpin α + oneSpin β + electrostatic nuclei fun r => (∑ i, α i r ^ 2) + ∑ i, β i r ^ 2

noncomputable def nuclei : List (ℝ × Space) :=
  [(6, !₂[0.002, 1.721, 3.526]), (6, !₂[-0.004, -0.723, 2.929]), (6, !₂[0.004, -1.727, 0.378]),
   (5, !₂[0.009, -0.497, -1.957]), (6, !₂[-0.001, 0.712, -4.6]), (1, !₂[0.016, 3.165, 2.091]),
   (1, !₂[-0.007, 2.348, 5.46]), (1, !₂[-0.018, -2.108, 4.436]), (1, !₂[0.006, -3.782, 0.325]),
   (1, !₂[-0.166, -0.773, -6.019]), (1, !₂[-1.597, 1.982, -4.885]), (1, !₂[1.721, 1.758, -5.023])]

noncomputable def quantity : ℝ :=
  sInf {E | ∃ φ : Fin 18 → Space → ℝ, AreOrbitals φ ∧ E = hartreeFock nuclei φ φ}

def Claim (bound : ℝ) : Prop :=
  bound ≤ quantity
```

## Numerical facts

These assertions were checked in ball arithmetic. The proof assumes them, as the proposition `Facts` about exact real numbers, with their definitions in the namespace `Numerics`. A body of `...` stands for an array in the certificate.

```python
# Left out here: 63 repetitive lines, which define qm_gauss_derivative, qm_gauss_coefficient, qm_boys_down, qm_hermite_coulomb, qm_expansion, qm_product, qm_overlap, qm_slopes, qm_triple.

def cx(a: Nat, k: Nat) -> Nat: ...
def ZZ(a: Nat) -> Real:
    return 5 if a == 3 else 6 if a < 5 else 1
def XX(a: Nat, k: Nat) -> Real:
    return real(cx(a,k))/1000-16
def sof(m: Real, d: Real) -> Real:
    return 2*m/sqrt(pi)*boys(0,m**2*d) if d < 0.00000000123 else erf(m*sqrt(d))/sqrt(d)
def dd(a: Nat, b: Nat) -> Real:
    return sum((XX(a,k)-XX(b,k))**2 for k in range(3))
ENN = sum(sum(ZZ(a)*ZZ(a+1+b)/sqrt(dd(a,a+1+b)) for b in range(11-a)) for a in range(12))
assert cx(0,0) == 16002 and cx(0,1) == 17721 and cx(0,2) == 19526 and cx(1,0) == 15996 and cx(1,1) == 15277 and cx(1,2) == 18929 and cx(2,0) == 16004 and cx(2,1) == 14273 and cx(2,2) == 16378 and cx(3,0) == 16009 and cx(3,1) == 15503 and cx(3,2) == 14043 and cx(4,0) == 15999 and cx(4,1) == 16712 and cx(4,2) == 11400 and cx(5,0) == 16016 and cx(5,1) == 19165 and cx(5,2) == 18091 and cx(6,0) == 15993 and cx(6,1) == 18348 and cx(6,2) == 21460 and cx(7,0) == 15982 and cx(7,1) == 13892 and cx(7,2) == 20436 and cx(8,0) == 16006 and cx(8,1) == 12218 and cx(8,2) == 16325 and cx(9,0) == 15834 and cx(9,1) == 15227 and cx(9,2) == 9981 and cx(10,0) == 14403 and cx(10,1) == 17982 and cx(10,2) == 11115 and cx(11,0) == 17721 and cx(11,1) == 17758 and cx(11,2) == 10977

def om() -> Real: ...
def qq(i: Nat) -> Real: ...
def vv(i: Nat) -> Real: ...
JS = sum(sum(qq(a)*sof(1/sqrt(vv(a)+vv(b)),dd(a//7,b//7))*qq(b) for b in range(84)) for a in range(84))
assert 0 < om()
assert all(0 < vv(i) and 0 <= qq(i) for i in range(84))

def rr(j: Nat) -> Real: ...
def bn(j: Nat) -> Nat: ...
def nC() -> Nat: ...
def tb(c: Nat,a: Nat,k: Nat) -> Nat: ...
def NN(a: Nat,l: Nat,j: Nat,k: Nat) -> Real: ...
def GG(a: Nat,l: Nat,k: Nat,j: Nat) -> Real: ...
def Wb(a: Nat,k: Nat) -> Real:
    return real(tb(0,a,k))/100000000
def Mb(a: Nat,k: Nat) -> Real:
    return real(tb(1,a,k))/100000000-1000
def Ze(a: Nat,r: Real) -> Real:
    return ZZ(a)-sum(qq(7*a+k)*(erf(1/sqrt(vv(7*a+k))*r)+erf(1/sqrt(om()+vv(7*a+k))*r)) for k in range(7))
@table(12,nC()+1)
def Zt(a: Nat,j: Nat) -> Real:
    return max(Ze(a,rr(j)),0)
def uu(a: Nat,l: Nat,j: Nat) -> Real:
    return Wb(a,bn(j))*real(l)*(real(l)+1)/2-rr(j+1)*Zt(a,j)+min(rr(j)**2*Mb(a,bn(j)),rr(j+1)**2*Mb(a,bn(j)))
def dN(a: Nat,l: Nat,j: Nat,k: Nat) -> Real:
    return (NN(a,l,j+1,k)-NN(a,l,j,k))/(rr(j+1)-rr(j))
def up4(a: Nat,l: Nat,j: Nat,e: Nat,r: Real,i: Nat) -> Real:
    g = GG(a,l,0,j)
    h = GG(a,l,1,j)
    return Wb(a,bn(j))*r**2/2 if i == 0 else NN(a,l,e,i-1) if i < 4 else uu(a,l,j)+dN(a,l,j,0)+2*(g*NN(a,l,e,1)+h*NN(a,l,e,2)) if i == 5 else dN(a,l,j,1)+g*NN(a,l,e,3)+h*NN(a,l,e,4) if i == 6 else dN(a,l,j,2)+g*NN(a,l,e,4)+h*NN(a,l,e,5) if i == 7 else dN(a,l,j,3) if i == 10 else dN(a,l,j,4) if i == 11 else dN(a,l,j,5)
def cst(a: Nat,l: Nat,k: Nat) -> Real:
    return sum(0 if j == 0 else (rr(j+1)-rr(j))*(GG(a,l,k,j)/rr(j))**2 for j in range(nC()))
assert rr(0) == 0 and rr(nC()) >= 7
assert all(rr(j) < rr(j+1) and bn(j) < 1792 and real(bn(j)) <= 256*rr(j) and 256*rr(j+1) <= real(bn(j))+1 and (j == 0 or 0 < rr(j)) for j in range(nC()))
assert all(0 <= Mb(a,1792) and Zt(a,nC()) <= 7*Mb(a,1792) for a in range(12))
assert all(all(NN(a,l,0,k) == 0 and NN(a,l,nC(),k) == 0 for k in range(3)) and NN(a,l,nC(),3) == 1 and NN(a,l,nC(),4) == 0 and NN(a,l,nC(),5) == 1 and all(GG(a,l,k,0) == 0 for k in range(2)) for a in range(12) for l in range(4))
assert all(psd(4,lambda i,k: up4(a,l,j,1 if j == 0 else j+e,rr(1 if j == 0 else j),4*min(i,k)+max(i,k))) for a in range(12) for l in range(4) for j in range(nC()) for e in range(2))
assert all(GG(a,3,k,j) == 0 for a in range(12) for k in range(2) for j in range(nC()))

def ga(p: Nat) -> Real: ...
def gc(p: Nat, k: Nat) -> Real: ...
def gC(i: Nat, p: Nat) -> Real: ...
def gM() -> Nat: ...
nM = gM()
@table(nM,nM,3)
def gP(p: Nat,q: Nat,k: Nat) -> Real:
    return (ga(p)*gc(p,k)+ga(q)*gc(q,k))/(ga(p)+ga(q))
@table(nM,nM)
def gK(p: Nat,q: Nat) -> Real:
    return prod(qm_product(ga(p),gc(p,k),0,ga(q),gc(q,k),0,0) for k in range(3))
@table(nM,nM)
def gS(p: Nat,q: Nat) -> Real:
    return prod(qm_overlap(ga(p),gc(p,k),0,ga(q),gc(q,k),0) for k in range(3))
def gH(p: Nat,q: Nat) -> Real:
    return sum(prod(qm_slopes(ga(p),gc(p,j),0,ga(q),gc(q,j),0) if j == k else qm_overlap(ga(p),gc(p,j),0,ga(q),gc(q,j),0) for j in range(3))/2 for k in range(3))+sum(-ZZ(a)*(2*pi/(ga(p)+ga(q))*(gK(p,q)*boys(0,(ga(p)+ga(q))*sum((gP(p,q,k)-XX(a,k))**2 for k in range(3))))) for a in range(12))
@table(18,18)
def gW(i: Nat,j: Nat) -> Real:
    return sum(gC(j,p)*sum(gS(p,q)*gC(i,q) for q in range(nM)) for p in range(nM))-sum(gW(k,j)*gW(k,i)/gW(k,k) for k in range(i))
@table(18,nM)
def gU(i: Nat,p: Nat) -> Real:
    return (gC(i,p)-sum(gW(k,i)/sqrt(gW(k,k))*gU(k,p) for k in range(i)))/sqrt(gW(i,i))
@table(nM,nM)
def gD(p: Nat,q: Nat) -> Real:
    return sum(gU(i,p)*gU(i,q) for i in range(18))
spi = sqrt(pi)/2
def bz(x: Real) -> Real:
    return boys(0,x) if x < 0.00000123 else spi*(erf(sqrt(x))/sqrt(x))
def gG(p: Nat,q: Nat,r: Nat,s: Nat) -> Real:
    a = ga(p)+ga(q)
    b = ga(r)+ga(s)
    return 2*pi**2*sqrt(pi/(a+b))/(a*b)*(gK(p,q)*(gK(r,s)*bz(a*b/(a+b)*sum((gP(p,q,k)-gP(r,s,k))**2 for k in range(3)))))
def gF(p: Nat,q: Nat) -> Real:
    return sum(sum((1 if s == r else 2)*((4*gD(p,q)*gD(r,s)-gD(p,s)*gD(q,r)-gD(p,r)*gD(q,s))*gG(p,q,r,s)) for s in range(r+1)) for r in range(nM))
assert all(0 < ga(p) for p in range(nM))
assert all(0 < gW(i,i) for i in range(18))
assert show(ENN+sum(sum((gD(p,q)+gD(p,q))*gH(p,q) for q in range(nM)) for p in range(nM))+sum(sum((1 if q == p else 2)*gF(p,q) for q in range(p+1)) for p in range(nM))/2) < -180.157

def isq(t: Nat) -> Nat: ...
def cap(c: Nat) -> Nat: ...
def lo1(c: Nat,x: Nat,s: Nat) -> Nat:
    d = max(32*c-(x+s),x-32*c)
    return d*d
def hi1(c: Nat,x: Nat,s: Nat) -> Nat:
    d = max(32*c-x,(x+s)-32*c)
    return d*d
def rmx(c: Nat,a: Nat,k: Nat,n: Nat) -> Nat:
    return tb(c,a,k) if n == 0 else max(tb(c,a,k+n),rmx(c,a,k,n-1))
def bx(c: Nat,a: Nat,x: Nat,y: Nat,z: Nat,s: Nat) -> Nat:
    p = isq(min(3211264,(lo1(cx(a,0),x,s)+lo1(cx(a,1),y,s)+lo1(cx(a,2),z,s))//15625))
    q = isq(min(3211264,(hi1(cx(a,0),x,s)+hi1(cx(a,1),y,s)+hi1(cx(a,2),z,s))//15625))
    return rmx(c,a,p,q-p)
def bad(c: Nat,n: Nat,x: Nat,y: Nat,z: Nat) -> Nat:
    s = 125*2**n
    return 0 if sum(bx(c,a,x,y,z,s) for a in range(12)) <= cap(c) else 1 if n == 0 else sum(bad(c,n-1,x+i*(125*2**(n-1)),y+j*(125*2**(n-1)),z+k*(125*2**(n-1))) for i in range(2) for j in range(2) for k in range(2))
assert all(isq(t)*isq(t) <= t and t < (isq(t)+1)*(isq(t)+1) for t in range(3211265))
assert all(c >= 2 or bad(c,13,0,0,0) == 0 for c in range(8))
assert all(sum(tb(c,a,1792) for a in range(12)) <= cap(c) for c in range(2))
assert all(7000 <= cx(a,k) and cx(a,k) <= 25000 for a in range(12) for k in range(3))
assert cap(0) == 100000000
assert -212.959 <= show(ENN-2*JS-36*(1/sqrt(2*pi*om()))-36*(real(cap(1))/100000000-12000)-2*sum(sum((2*real(l)+1)*(cst(a,l,0)+cst(a,l,1)) for l in range(3)) for a in range(12)))
```

The certificate's arrays, by value or by size: ga: 149; gc: 149 × 3; gC: 18 × 149; gM = 149; cx: 12 × 3; om = 0.4; qq: 84; vv: 84; rr: 19077; bn: 19076; nC = 19076; tb: 2 × 12 × 1793; NN: 12 × 4 × 19077 × 6; GG: 12 × 4 × 2 × 19076; cap = [100000000, 1200005141617]; isq: 3211265.

The calls to `show` printed:

```text
[-180.1577126549438774977263 +/- 1.14e-6]
[-212.9581184462235426135823 +/- 1.02e-13]
```

## Proof

Comments that start with `-->` or `/->` are Lean's own output: what is new in the first goal and its hypotheses before the next tactic, apart from very long entries. In them, … is a subterm that hasn't changed since that goal or hypothesis was last shown.

```lean
-- Left out here: 967 repetitive declarations (Config, unit, unitOf, …, Facts).
section
noncomputable section
open QM Finset Numerics Real
def pt (X : ℕ → ℝ) : Space := .toLp 2 fun k => X k
def nu (a : ℕ) := pt (XX a)
lemma pt_sq (X Y) : ‖pt X-pt Y‖^2=∑ k ∈ range 3, (X k-Y k)^2 := by
  simp [EuclideanSpace.norm_sq_eq,pt,Finset.sum_range]
lemma sof_eq (m : ℝ) (x : Space) : softCoulomb m ‖x‖=sof m (‖x‖^2) := by
  unfold sof; split_ifs with h
  --> h : ‖x‖ ^ 2 < 123e-11  ⊢ softCoulomb m ‖x‖ = 2 * m / √π * boys 0 (m ^ 2 * ‖x‖ ^ 2)
  · exact softCoulomb_eq_boys _ _
  --> h : ¬‖x‖ ^ 2 < 123e-11  ⊢ softCoulomb m ‖x‖ = erf (m * √(‖x‖ ^ 2)) / √(‖x‖ ^ 2)
  · rw [sqrt_sq (norm_nonneg _)]; apply softCoulomb_eq_erf; intro e; rw [e] at h; /-> h : ¬0 ^ 2 < 123e-11;  e : ‖x‖ = 0  ⊢ False -/ norm_num at h
lemma nuc_eq (h : A.Facts) : nuclei=(List.range 12).map fun a => (ZZ a,nu a) := by
  have e (a) : nu a= !₂[XX a 0,XX a 1,XX a 2] := by ext k; /-> k : Fin 3  ⊢ (nu a).ofLp k = !₂[XX a 0, XX a 1, XX a 2].ofLp k -/ fin_cases k <;> rfl
  unfold A.Facts at h
  simp only [nuclei,e,List.range_succ,List.range_zero,List.nil_append,List.cons_append,List.map,XX,h]
  norm_num [ZZ]
def VN (x : Space) : ℝ := ∑ a ∈ range 12, -ZZ a*(1/‖x-nu a‖)
@[fun_prop] lemma VN_w : Weight VN := by unfold VN; fun_prop
def CJ (f g : Space → ℝ) := ∫ x, ∫ y, f x*g y/‖x-y‖
def den (φ : ℕ → Space → ℝ) (x : Space) := ∑ i ∈ range 18, φ i x*φ i x
def EE (φ : ℕ → Space → ℝ) := ENN+2*∑ i ∈ range 18, form₁ VN (φ i) (φ i)+
  2*∑ i ∈ range 18, ∑ j ∈ range 18, CJ (φ i*φ i) (φ j*φ j)-∑ i ∈ range 18, ∑ j ∈ range 18, CJ (φ i*φ j) (φ j*φ i)
lemma enn (h : A.Facts) : nuclearRepulsion nuclei=ENN := by
  have e (a b) : √(dd a b)=‖nu a-nu b‖ := by rw [dd,← pt_sq,sqrt_sq (norm_nonneg _)]; /-> ⊢ ‖pt (XX a) - pt (XX b)‖ = ‖nu a - nu b‖ -/ rfl
  simp [nuc_eq h,ENN,e,List.range_succ,nuclearRepulsion,sum_range_succ,add_assoc]
lemma vnn (h : A.Facts) (x : Space) : (nuclei.map fun n => n.1/‖x-n.2‖).sum= -VN x := by
  simp [nuc_eq h,VN,List.range_succ,sum_range_succ,add_assoc,div_eq_mul_inv]
lemma CJ_den {φ : ℕ → Space → ℝ} (o : Orbitals 18 φ) : CJ (den φ) (den φ)=∑ i ∈ range 18, ∑ j ∈ range 18, CJ (φ i*φ i) (φ j*φ j) := by
  have t : ∀ i ∈ range 18, Rapid fun x => φ i x*φ i x := fun i hi => by have := o.1 i (mem_range.1 hi); /-> i : ℕ;  hi : i ∈ range 18;  this : Trial (φ i)  ⊢ Rapid fun x => φ i x * φ i x -/ fun_prop
  simpa only [one_mul,CJ,den,Pi.mul_apply] using repulsion_sum_sum _ _ (fun _ => 1) (fun _ => 1) t t
lemma hf_eq (h : A.Facts) {φ : ℕ → Space → ℝ} (o : Orbitals 18 φ) (t : ∀ i, Trial (φ i)) :
    hartreeFock nuclei (fun i : Fin 18 => φ i) (fun i : Fin 18 => φ i)=EE φ := by
  have a : (fun r => ∑ i : Fin 18, φ i r^2+∑ i : Fin 18, φ i r^2)=fun r => 2*den φ r := by
    simp only [den,Finset.sum_range,sq,two_mul]
  have b : selfRepulsion (fun r => 2*den φ r)=2*CJ (den φ) (den φ) := by
    simp only [selfRepulsion,CJ,show ∀ a b c : ℝ, 2*a*(2*b)/c=4*(a*b/c) by intros; ring,integral_const_mul]; /-> ⊢ (4 * ∫ (a : Space) (a_1 : Space), den φ a * den φ a_1 / ‖a - a_1‖) / 2 = 2 * ∫ (x : Space) (y : Space), den φ x * den φ y / ‖x - y‖ -/ ring
  have c : ∫ r, -VN r*(2*den φ r)= -2*∑ i ∈ range 18, ∫ r, VN r*φ i r^2 := by
    rw [← integral_finsetSum _ (by intros; fun_prop),← integral_const_mul]
    --> ⊢ ∫ (r : Space), -VN r * (2 * den φ r) = ∫ (a : Space), -2 * ∑ i ∈ range 18, VN a * φ i a ^ 2
    congr 1; ext r; simp only [← mul_sum,den,sq]; /-> r : Space  ⊢ -VN r * (2 * ∑ i ∈ range 18, φ i r * φ i r) = -2 * (VN r * ∑ i ∈ range 18, φ i r * φ i r) -/ ring
  rw [hartreeFock,a,electrostatic,b,CJ_den o,enn h]
  --> ⊢ ((oneSpin fun i => φ ↑i) + oneSpin fun i => φ ↑i) + (ENN + 2 * ∑ i ∈ range 18, ∑ j ∈ range 18, CJ (φ i * φ i) (φ j * φ j) - ∫ (r : Space), (List.map (fun n => n.1 / ‖r - n.2‖) nuclei).sum * (2 * den φ r)) = EE φ
  simp only [vnn h,c,EE,form₁_self VN_w (t _),sum_add_distrib]
  --> ⊢ … + (… - -2 * ∑ i ∈ range 18, ∫ (r : Space), VN r * φ i r ^ 2) = ENN + 2 * (∑ x ∈ range 18, (∫ (x_1 : Space), gradSq (φ x) x_1) / 2 + ∑ i ∈ range 18, ∫ (r : Space), VN r * φ i r ^ 2) + 2 * ∑ i ∈ range 18, ∑ j ∈ range 18, CJ (φ i * φ i) (φ j * φ j) - ∑ i ∈ range 18, ∑ j ∈ range 18, CJ (φ i * φ j) (φ j * φ i)
  have d (f g : Space → ℝ) : selfRepulsion (f*g)=CJ (f*g) (g*f)/2 := by rw [mul_comm g]; /-> ⊢ selfRepulsion (f * g) = CJ (f * g) (f * g) / 2 -/ rfl
  simp only [oneSpin,d,gradientEnergy,Finset.sum_range,← sum_div,integral_div,gradSq,pd,QM.unit]; ring
end
end

-- Module T
def T.Facts : Prop :=
  ((0 : ℝ) < (Numerics.«om»)) ∧
  (∀ «i» : ℕ, «i» < (84 : ℕ) → (((0 : ℝ) < (Numerics.«vv» «i»)) ∧ ((0 : ℝ) ≤ (Numerics.«qq» «i»)))) ∧
  True
section
noncomputable section
open QM Finset Numerics Real
def VS (w : ℝ) (x : Space) := ∑ a ∈ range 84, qq a*softCoulomb (1/√(w+vv a)) ‖x-nu (a/7)‖
@[fun_prop] lemma VS_w (w) : Weight (VS w) := by unfold VS; /-> ⊢ Weight fun x => ∑ a ∈ range 84, qq a * softCoulomb (1 / √(w + vv a)) ‖x - nu (a / 7)‖ -/ fun_prop
def cld (v : ℝ) (c x : Space) := (√(π*v)^3)⁻¹*hermiteGauss v⁻¹ ![0,0,0] (c-x)
lemma cld_r {v} (h : 0<v) (c) : Rapid (cld v c) := by unfold cld; /-> ⊢ Rapid fun x => (√(π * v) ^ 3)⁻¹ * hermiteGauss v⁻¹ ![0, 0, 0] (c - x) -/ fun_prop (disch:=positivity)
lemma nsq3 (x : Space) : x 0^2+x 1^2+x 2^2=‖x‖^2 := by simp [EuclideanSpace.norm_sq_eq,Fin.sum_univ_three]
lemma cube_rt {v : ℝ} (h : 0<v) : √(π*v)^3=π*v*(√π*√v) := by rw [pow_succ,sq_sqrt (by positivity),sqrt_mul pi_pos.le]
lemma cld_p {v} (h : 0<v) (c x : Space) : ∫ y, 1/‖y-x‖*cld v c y=softCoulomb (1/√v) ‖x-c‖ := by
  simp only [cld,mul_left_comm (1/‖_‖),integral_const_mul,hermiteGauss_coulomb (inv_pos.2 h),hermiteCoulomb_zero,nsq3,softCoulomb_eq_boys,div_pow,sq_sqrt h.le,cube_rt h,norm_sub_rev c x]
  --> ⊢ (π * v * (√π * √v))⁻¹ * (2 * π / v⁻¹ * ((-2 * v⁻¹) ^ 0 * boys 0 (v⁻¹ * ‖x - c‖ ^ 2))) = 2 * (1 / √v) / √π * boys 0 (1 ^ 2 / v * ‖x - c‖ ^ 2)
  field_simp
lemma cld_j {v w} (h : 0<v) (k : 0<w) (c d) : CJ (cld v c) (cld w d)=softCoulomb (1/√(v+w)) ‖c-d‖ := by
  have e : √(π/(v⁻¹+w⁻¹))=√π*√v*√w/√(v+w) := by
    rw [← sqrt_mul pi_pos.le,← sqrt_mul (by positivity),← sqrt_div (by positivity)]; congr 1; field_simp; /-> ⊢ v + w = w + v -/ ring
  have f : v⁻¹*w⁻¹/(v⁻¹+w⁻¹)=1/(v+w) := by field_simp; ring
  simp only [CJ,cld,show ∀ a b c d e : ℝ, a⁻¹*b*(c⁻¹*d)/e=(a⁻¹*c⁻¹)*(b*d/e) by intros; ring,integral_const_mul]
  --> ⊢ (√(π * v) ^ 3)⁻¹ * (√(π * w) ^ 3)⁻¹ * ∫ (a : Space) (a_1 : Space), hermiteGauss v⁻¹ ![0, 0, 0] (c - a) * hermiteGauss w⁻¹ ![0, 0, 0] (d - a_1) / ‖a - a_1‖ = softCoulomb (1 / √(v + w)) ‖c - d‖
  rw [hermiteGauss_repulsion (inv_pos.2 h) (inv_pos.2 k),show (![0,0,0]+![0,0,0] : Fin 3 → ℕ)=![0,0,0] by simp,hermiteCoulomb_zero,nsq3,e,f,cube_rt h,cube_rt k,softCoulomb_eq_boys,div_pow,sq_sqrt (by positivity)]
  --> ⊢ (π * v * (√π * √v))⁻¹ * (π * w * (√π * √w))⁻¹ * (2 * π ^ 2 * (√π * √v * √w / √(v + w)) / (v⁻¹ * w⁻¹) * ((-1) ^ (![0, 0, 0] 0 + ![0, 0, 0] 1 + ![0, 0, 0] 2) * ((-2 * (1 / (v + w))) ^ 0 * boys 0 (1 / (v + w) * ‖c - d‖ ^ 2)))) = 2 * (1 / √(v + w)) / √π * boys 0 (1 ^ 2 / (v + w) * ‖c - d‖ ^ 2)
  simp; /-> ⊢ (√v)⁻¹ * (√π)⁻¹ * (v⁻¹ * π⁻¹) * ((√w)⁻¹ * (√π)⁻¹ * (w⁻¹ * π⁻¹)) * (… * boys 0 ((v + w)⁻¹ * ‖c - d‖ ^ 2)) = 2 * (√(v + w))⁻¹ / √π * boys 0 ((v + w)⁻¹ * ‖c - d‖ ^ 2) -/ field_simp
lemma twobody (h : T.Facts) {φ : ℕ → Space → ℝ} (o : Orbitals 18 φ) (t : ∀ i, Trial (φ i)) :
    ENN-2*JS-36*(1/√(2*π*om))+2*∑ i ∈ range 18, form₁ (fun x => VN x+VS 0 x+VS om x) (φ i) (φ i)≤EE φ := by
  have v : ∀ a ∈ range 84, 0<vv a := fun a ha => (h.2.1 a (by simpa using ha)).1
  have js : ∑ a ∈ range 84, ∑ b ∈ range 84, qq a*softCoulomb (1/√(vv a+vv b)) ‖nu (a/7)-nu (b/7)‖*qq b=JS := by
    simp only [sof_eq,nu,pt_sq,JS,dd]
  let g (x) := ∑ a ∈ range 84, qq a*cld (vv a) (nu (a/7)) x
  have r (a) (ha : a ∈ range 84) := cld_r (v a ha) (nu (a/7))
  --> r : ∀ a ∈ range 84, Rapid (cld (vv a) (nu (a / 7)))
  have rg : Rapid g := by apply Rapid.sum; /-> ⊢ ∀ i ∈ range 84, Rapid fun x => qq i * cld (vv i) (nu (i / 7)) x -/ exact fun a ha => (r a ha).const_mul _
  have a : 2*CJ (den φ) g-CJ g g≤CJ (den φ) (den φ) := coulomb_tangent_le (by unfold den; fun_prop) rg
  have b : CJ g g=JS := by
    rw [← js]; refine (repulsion_sum_sum _ _ qq qq r r).trans (sum_congr rfl fun a ha => ?_)
    --> a : ℕ;  ha : a ∈ range 84
    --> ⊢ qq a * ∑ j ∈ range 84, qq j * ∫ (x : Space) (y : Space), cld (vv a) (nu (a / 7)) x * cld (vv j) (nu (j / 7)) y / ‖x - y‖ = ∑ b ∈ range 84, qq a * softCoulomb (1 / √(vv a + vv b)) ‖nu (a / 7) - nu (b / 7)‖ * qq b
    rw [mul_sum]; refine sum_congr rfl fun b hb => ?_
    --> b : ℕ;  hb : b ∈ range 84
    --> ⊢ qq a * (qq b * ∫ (x : Space) (y : Space), cld (vv a) (nu (a / 7)) x * cld (vv b) (nu (b / 7)) y / ‖x - y‖) = …
    rw [← cld_j (v a ha) (v b hb),CJ]; /-> ⊢ … = (qq a * ∫ (x : Space) (y : Space), cld (vv a) (nu (a / 7)) x * cld (vv b) (nu (b / 7)) y / ‖x - y‖) * qq b -/ ring
  have p (x : Space) : ∫ y, g y/‖x-y‖=VS 0 x := by
    simp only [g,sum_div,norm_sub_rev x]
    --> ⊢ ∫ (y : Space), ∑ i ∈ range 84, qq i * cld (vv i) (nu (i / 7)) y / ‖y - x‖ = VS 0 x
    rw [integral_finsetSum _ fun a ha => by have := r a ha; /-> a : ℕ;  ha : a ∈ range 84;  this : Rapid (cld (vv a) (nu (a / 7)))  ⊢ Integrable (fun y => qq a * cld (vv a) (nu (a / 7)) y / ‖y - x‖) volume -/ fun_prop]
    --> ⊢ ∑ i ∈ range 84, ∫ (a : Space), qq i * cld (vv i) (nu (i / 7)) a / ‖a - x‖ = VS 0 x
    refine sum_congr rfl fun a ha => ?_
    --> a : ℕ;  ha : a ∈ range 84
    --> ⊢ ∫ (a_1 : Space), qq a * cld (vv a) (nu (a / 7)) a_1 / ‖a_1 - x‖ = qq a * softCoulomb (1 / √(0 + vv a)) ‖x - nu (a / 7)‖
    rw [zero_add,← cld_p (v a ha),← integral_const_mul]; congr 1; ext y; /-> y : Space  ⊢ qq a * cld (vv a) (nu (a / 7)) y / ‖y - x‖ = qq a * (1 / ‖y - x‖ * cld (vv a) (nu (a / 7)) y) -/ ring
  have c : CJ (den φ) g=∑ i ∈ range 18, ∫ x, VS 0 x*(φ i x*φ i x) := by
    simp only [CJ,mul_div_assoc,integral_const_mul,p]
    --> ⊢ ∫ (x : Space), den φ x * VS 0 x = ∑ i ∈ range 18, ∫ (x : Space), VS 0 x * (φ i x * φ i x)
    rw [← integral_finsetSum _ (by intros; fun_prop)]; /-> ⊢ ∫ (x : Space), den φ x * VS 0 x = ∫ (a : Space), ∑ i ∈ range 18, VS 0 a * (φ i a * φ i a) -/ simp only [sum_mul,den,mul_comm (VS 0 _)]
  rw [b,c,CJ_den o] at a
  --> a : (2 * ∑ i ∈ range 18, ∫ (x : Space), VS 0 x * (φ i x * φ i x)) - JS ≤ ∑ i ∈ range 18, ∑ j ∈ range 18, CJ (φ i * φ i) (φ j * φ j)
  let k := 18*(1/√(2*π*om))+JS/2
  let V (x : Config 18) := k+∑ i, -VS om (x i)+∑ i, ∑ j ∈ Iio i, 1/‖x i-x j‖
  have tb : TwoBody V k (fun x => -VS om x) (fun x y => 1/‖x-y‖) := {eq := fun _ => rfl,symm := fun y z => by rw [norm_sub_rev]}
  have o0 : Orbitals 0 φ := ⟨by simp,by simp⟩
  have e := (elements_mean tb).single o o0 rfl
  have z := le_of_le_of_eq (a:=0) (integral_nonneg_of_ae (by
    --> ⊢ 0 ≤ᵐ[volume] fun x => V x * (occupy 18 18 φ φ x * occupy 18 18 φ φ x)
    filter_upwards [ae_distinct] with x hx
    --> x : Config 18;  hx : ∀ (i j : Fin 18), i ≠ j → x i ≠ x j
    --> ⊢ 0 x ≤ V x * (occupy 18 18 φ φ x * occupy 18 18 φ φ x)
    refine mul_nonneg ?_ (mul_self_nonneg _)
    --> ⊢ 0 ≤ V x
    have := (onsager_clouds x (w:=fun _ => om) (fun _ => h.1) (range 84) qq (fun a => nu (a/7)) v).trans
      (sum_le_sum fun i _ => sum_le_sum fun j hj => softCoulomb_le _ (norm_sub_pos_iff.2 (hx i j (mem_Iio.1 hj).ne')))
    --> this : ∑ i, (∑ a ∈ range 84, qq a * softCoulomb (1 / √(om + vv a)) ‖x i - nu (a / 7)‖ - 1 / √(2 * π * om)) - (∑ a ∈ range 84, ∑ b ∈ range 84, qq a * softCoulomb (1 / √(vv a + vv b)) ‖nu (a / 7) - nu (b / 7)‖ * qq b) / 2 ≤ ∑ i, ∑ i_1 < i, 1 / ‖x i - x i_1‖
    rw [js,sum_sub_distrib] at this
    --> this : ∑ x_1, ∑ a ∈ range 84, qq a * softCoulomb (1 / √(om + vv a)) ‖x x_1 - nu (a / 7)‖ - ∑ x, 1 / √(2 * π * om) - JS / 2 ≤ ∑ i, ∑ i_1 < i, 1 / ‖x i - x i_1‖
    simp only [sum_const,card_univ,Fintype.card_fin,nsmul_eq_mul,Nat.cast_ofNat] at this
    --> this : … - 18 * (1 / √(2 * π * om)) - JS / 2 ≤ ∑ i, ∑ i_1 < i, 1 / ‖x i - x i_1‖
    simp only [V,k,VS,sum_neg_distrib]; linarith)) e
  have f (i) : form₁ (fun x => VN x+VS 0 x+VS om x) (φ i) (φ i)=form₁ VN (φ i) (φ i)+(∫ x, VS 0 x*(φ i x*φ i x))+∫ x, VS om x*(φ i x*φ i x) := by
    rw [form₁_eq (by fun_prop) (t i) (t i),form₁_eq VN_w (t i) (t i)]
    --> ⊢ ∑ k, (∫ (x : Space), pd (unit k) (φ i) x * pd (unit k) (φ i) x) / 2 + ∫ (x : Space), (VN x + VS 0 x + VS om x) * (φ i x * φ i x) = ((∑ k, (∫ (x : Space), pd (unit k) (φ i) x * pd (unit k) (φ i) x) / 2 + ∫ (x : Space), VN x * (φ i x * φ i x)) + …) + …
    simp (disch:=fun_prop) only [add_mul,integral_add]; /-> ⊢ … + (((∫ (a : Space), VN a * (φ i a * φ i a)) + ∫ (a : Space), VS 0 a * (φ i a * φ i a)) + ∫ (a : Space), VS om a * (φ i a * φ i a)) = ((… + ∫ (a : Space), VN a * (φ i a * φ i a)) + ∫ (a : Space), VS 0 a * (φ i a * φ i a)) + ∫ (a : Space), VS om a * (φ i a * φ i a) -/ ring
  simp only [range_zero,sum_empty,sum_const_zero,neg_mul,integral_neg,sum_neg_distrib,sum_sub_distrib,mul_one_div] at z
  --> z : 0 ≤ (k + -∑ x ∈ range 18, ∫ (a : Space), VS om a * (φ x a * φ x a)) + -0 + (((∑ x ∈ range 18, ∑ x_1 ∈ range 18, ∫ (y : Space) (z : Space), (φ x * φ x) y * (φ x_1 * φ x_1) z / ‖y - z‖) - ∑ x ∈ range 18, ∑ x_1 ∈ range 18, ∫ (y : Space) (z : Space), (φ x * φ x_1) y * (φ x_1 * φ x) z / ‖y - z‖) + (0 - 0) + 0 + 0) / 2
  simp only [EE,f,sum_add_distrib,CJ,k] at a z ⊢; /-> a : … ≤ ∑ i ∈ range 18, ∑ j ∈ range 18, ∫ (x : Space) (y : Space), (φ i * φ i) x * (φ j * φ j) y / ‖x - y‖;  z : 0 ≤ (18 * (1 / √(2 * π * om)) + JS / 2 + …) + -0 + …  ⊢ (long) -/ linarith
end
end

-- Module R
def R.Facts : Prop :=
  (((Numerics.«rr» (0 : ℕ)) = (0 : ℝ)) ∧ ((Numerics.«rr» (Numerics.«nC»)) ≥ (7 : ℝ))) ∧
  (∀ «j» : ℕ, «j» < (Numerics.«nC») → (((Numerics.«rr» «j») < (Numerics.«rr» («j» + (1 : ℕ)))) ∧ (((Numerics.«bn» «j») < (1792 : ℕ)) ∧ ((((Nat.cast (Numerics.«bn» «j») : ℝ)) ≤ ((256 : ℝ) * … (the rest restates the numerics in Lean)
section
noncomputable section
open QM Finset Numerics Real
def bi (r : ℝ) := min 1792 ⌊256*r⌋₊
def wf (a : ℕ) (r : ℝ) := Wb a (bi r)
def mf (a : ℕ) (r : ℝ) := Mb a (bi r)
def sf (a : ℕ) (r : ℝ) := ∑ k ∈ range 7, qq (7*a+k)*(softCoulomb (1/√(vv (7*a+k))) r+softCoulomb (1/√(om+vv (7*a+k))) r)
def vf (a : ℕ) (r : ℝ) := -ZZ a*(1/r)+sf a r+mf a r
lemma st_m (F : ℕ → ℝ) : Measurable fun r => F (bi r) :=
  (measurable_from_nat (f:=fun n => F (min 1792 n))).comp (Nat.measurable_floor.comp (measurable_const_mul _))
lemma st_b (F : ℕ → ℝ) (r) : |F (bi r)|≤∑ k ∈ range 1793, |F k| :=
  single_le_sum (f:=fun k => |F k|) (fun _ _ => abs_nonneg _) (by rw [mem_range,bi]; /-> ⊢ min 1792 ⌊256 * r⌋₊ < 1793 -/ omega)
lemma st_l (F : ℕ → ℝ) : LocallyIntegrable fun r => F (bi r) :=
  (memLp_top_of_bound (st_m F).aestronglyMeasurable _ (.of_forall (st_b F))).locallyIntegrable le_top
lemma wf0 (a r) : 0≤wf a r := by unfold wf Wb; /-> ⊢ 0 ≤ ↑(tb 0 a (bi r)) / 100000000 -/ positivity
lemma vf_e (a r) : r^2*vf a r= -r*(ZZ a-r*sf a r)+mf a r*r^2 := by
  by_cases h : r=0
  --> h : r = 0
  · simp [h]
  --> h : ¬r = 0
  unfold vf; field_simp; /-> ⊢ -ZZ a + r * sf a r + r * mf a r = -(ZZ a - r * sf a r) + r * mf a r -/ ring
lemma vf_l (a) : LocallyIntegrable fun r => r^2*vf a r := by
  simp only [vf_e]
  --> ⊢ LocallyIntegrable (fun r => -r * (ZZ a - r * sf a r) + mf a r * r ^ 2) volume
  refine LocallyIntegrable.add (Continuous.locallyIntegrable (by unfold sf; fun_prop)) ?_
  --> ⊢ LocallyIntegrable (fun r => mf a r * r ^ 2) volume
  exact locallyIntegrable_iff.2 fun k hk => ((st_l (Mb a)).integrableOn_isCompact hk).mul_continuousOn (by fun_prop) hk
lemma erfm : Monotone Numerics.erf := by
  unfold Numerics.erf
  exact monotone_of_hasDerivAt_nonneg (fun x => (Continuous.integral_hasStrictDerivAt (by fun_prop) 0 x).hasDerivAt.const_mul _) (fun x => by simp only [Pi.zero_apply]; positivity)
lemma vf_b (h : T.Facts) {a j r} (ha : a<12) (p : 0<r) (l : rr j≤r) : -r*Zt a j+mf a r*r^2≤r^2*vf a r := by
  have : ZZ a-r*sf a r≤Zt a j := by
    refine le_max_of_le_left (sub_le_sub_left ?_ _)
    --> ⊢ ∑ k ∈ range 7, qq (7 * a + k) * (erf (1 / √(vv (7 * a + k)) * rr j) + erf (1 / √(om + vv (7 * a + k)) * rr j)) ≤ r * sf a r
    rw [sf,mul_sum]; refine sum_le_sum fun k hk => ?_
    --> k : ℕ;  hk : k ∈ range 7
    --> ⊢ … ≤ r * (qq (7 * a + k) * (softCoulomb (1 / √(vv (7 * a + k))) r + softCoulomb (1 / √(om + vv (7 * a + k))) r))
    simp only [softCoulomb_eq_erf _ p.ne']
    --> ⊢ … ≤ r * (qq (7 * a + k) * (erf (1 / √(vv (7 * a + k)) * r) / r + erf (1 / √(om + vv (7 * a + k)) * r) / r))
    rw [mul_left_comm,← add_div,mul_div_cancel₀ _ p.ne']
    --> ⊢ … ≤ qq (7 * a + k) * (erf (1 / √(vv (7 * a + k)) * r) + …)
    exact mul_le_mul_of_nonneg_left (add_le_add (erfm (by gcongr)) (erfm (by gcongr))) (h.2.1 _ (by simp only [mem_range] at *; omega)).2
  rw [vf_e]; /-> ⊢ -r * Zt a j + mf a r * r ^ 2 ≤ -r * (ZZ a - r * sf a r) + mf a r * r ^ 2 -/ nlinarith
def Q3 (N : ℕ → ℝ) (x s t : ℝ) := N 0*(x*x)+N 1*(x*s)*2+N 2*(x*t)*2+N 3*(s*s)+N 4*(s*t)*2+N 5*(t*t)
def D3 (N : ℕ → ℝ) (g h d x s t : ℝ) := 2*(d*(N 0*x+N 1*s+N 2*t)+g*x*(N 1*x+N 3*s+N 4*t)+h*x*(N 2*x+N 4*s+N 5*t))
def NI (a l j : ℕ) (r : ℝ) (k : ℕ) := NN a l j k+(r-rr j)*dN a l j k
def rdens (a l : ℕ) (r x d : ℝ) := wf a r*((r^2*d^2+l*(l+1)*x^2)/2)+r^2*vf a r*x^2
lemma rr0 (h : R.Facts) {j} (hj : j<nC) : 0≤rr j := by
  have := (h.2.1 j hj).2.2.1; /-> this : ↑(bn j) ≤ 256 * rr j -/ linarith [Nat.cast_nonneg (α:=ℝ) (bn j)]
lemma cellp (T : T.Facts) (h : R.Facts) {a l j r} (ha : a<12) (hl : l<4) (hj : j<nC) (p : rr j<r) (q : r<rr (j+1)) (d x s t) :
    0≤rdens a l r x d+Q3 (dN a l j) x s t+D3 (NI a l j r) (GG a l 0 j) (GG a l 1 j) d x s t := by
  have r0 := rr0 h hj
  --> r0 : 0 ≤ rr j
  have rp : 0<r := by linarith
  obtain ⟨⟨z,-⟩,g,-,b,P,-⟩ := h
  --> z : rr 0 = 0
  --> g : ∀ j < nC, rr j < rr (j + 1) ∧ bn j < 1792 ∧ ↑(bn j) ≤ 256 * rr j ∧ 256 * rr (j + 1) ≤ ↑(bn j) + 1 ∧ (j = 0 ∨ 0 < rr j)
  --> b : ∀ a < 12, ∀ l < 4, (∀ k < 3, NN a l 0 k = 0 ∧ NN a l nC k = 0) ∧ NN a l nC 3 = 1 ∧ NN a l nC 4 = 0 ∧ NN a l nC 5 = 1 ∧ ∀ k < 2, GG a l k 0 = 0
  --> P : ∀ a < 12, ∀ l < 4, ∀ j < nC, ∀ e < 2, psd 4 fun i k => up4 a l j (if j = 0 then 1 else j + e) (rr (if j = 0 then 1 else j)) (4 * min i k + max i k)
  obtain ⟨g1,g2,g3,g4,-⟩ := g j hj
  --> g1 : rr j < rr (j + 1);  g2 : bn j < 1792;  g3 : ↑(bn j) ≤ 256 * rr j
  --> g4 : 256 * rr (j + 1) ≤ ↑(bn j) + 1
  have B : bi r=bn j := by
    rw [bi,(Nat.floor_eq_iff (by positivity) (n:=bn j)).2 ⟨by linarith,by linarith⟩]; /-> ⊢ min 1792 (bn j) = bn j -/ omega
  have w := wf0 a r; rw [wf,B] at w
  --> w : 0 ≤ Wb a (bn j)
  have u : uu a l j≤Wb a (bn j)*l*(l+1)/2+r^2*vf a r := by
    have v := vf_b T ha rp p.le; rw [mf,B] at v
    --> v : -r * Zt a j + Mb a (bn j) * r ^ 2 ≤ r ^ 2 * vf a r
    have : min (rr j^2*Mb a (bn j)) (rr (j+1)^2*Mb a (bn j))≤r^2*Mb a (bn j) := by
      rcases le_total 0 (Mb a (bn j)) with m|m
      --> m : 0 ≤ Mb a (bn j)
      · exact min_le_of_left_le (by gcongr)
      --> m : Mb a (bn j) ≤ 0
      · exact min_le_of_right_le (mul_le_mul_of_nonpos_right (by gcongr) m)
    have z : 0≤Zt a j := le_max_right _ _
    unfold uu; /-> ⊢ Wb a (bn j) * ↑l * (↑l + 1) / 2 - rr (j + 1) * Zt a j + min (rr j ^ 2 * Mb a (bn j)) (rr (j + 1) ^ 2 * Mb a (bn j)) ≤ … -/ linarith [mul_le_mul_of_nonneg_right q.le z]
  have u := mul_le_mul_of_nonneg_right u (sq_nonneg x)
  --> u : uu a l j * x ^ 2 ≤ (Wb a (bn j) * ↑l * (↑l + 1) / 2 + r ^ 2 * vf a r) * x ^ 2
  have E {e c} (H : psd 4 fun i k => up4 a l j e c (4*min i k+max i k)) (d : ℝ) :
      0≤Wb a (bn j)*c^2/2*d^2+uu a l j*x^2+Q3 (dN a l j) x s t+D3 (NN a l e) (GG a l 0 j) (GG a l 1 j) d x s t := by
    have := H fun i => if i=0 then d else if i=1 then x else if i=2 then s else t
    --> this : 0 ≤ ∑ i ∈ range 4, ∑ j_1 ∈ range 4, (if i = 0 then d else if i = 1 then x else if i = 2 then s else t) * (fun i k => up4 a l j e c (4 * min i k + max i k)) i j_1 * if j_1 = 0 then d else if j_1 = 1 then x else if j_1 = 2 then s else t
    simp [sum_range_succ,up4] at this
    unfold Q3 D3; /-> ⊢ 0 ≤ … + (dN a l j 0 * (x * x) + dN a l j 1 * (x * s) * 2 + dN a l j 2 * (x * t) * 2 + dN a l j 3 * (s * s) + dN a l j 4 * (s * t) * 2 + dN a l j 5 * (t * t)) + 2 * (d * (NN a l e 0 * x + NN a l e 1 * s + NN a l e 2 * t) + GG a l 0 j * x * (NN a l e 1 * x + NN a l e 3 * s + NN a l e 4 * t) + GG a l 1 j * x * (NN a l e 2 * x + NN a l e 4 * s + NN a l e 5 * t)) -/ linarith only [this]
  obtain ⟨c,c0,c1,e⟩ : ∃ c : ℝ, 0≤c ∧ 0≤1-c ∧ r-rr j=c*(rr (j+1)-rr j) :=
    ⟨(r-rr j)/(rr (j+1)-rr j),div_nonneg (by linarith) (by linarith),sub_nonneg.2 ((div_le_one (by linarith)).2 (by linarith)),(div_mul_cancel₀ _ (sub_pos.2 g1).ne').symm⟩
  have N (k) : NI a l j r k=(1-c)*NN a l j k+c*NN a l (j+1) k := by
    have := (sub_pos.2 g1).ne'
    --> this : rr (j + 1) - rr j ≠ 0
    rw [NI,e,dN]; field_simp; /-> ⊢ NN a l j k + c * (NN a l (j + 1) k - NN a l j k) = NN a l j k * (1 - c) + c * NN a l (j + 1) k -/ ring
  have e0 := E (P a ha l hl j hj 0 (by omega))
  --> e0 : ∀ (d : ℝ), 0 ≤ Wb a (bn j) * rr (if j = 0 then 1 else j) ^ 2 / 2 * d ^ 2 + uu a l j * x ^ 2 + Q3 (dN a l j) x s t + D3 (NN a l (if j = 0 then 1 else j + 0)) (GG a l 0 j) (GG a l 1 j) d x s t
  have e1 := E (P a ha l hl j hj 1 (by omega))
  --> e1 : ∀ (d : ℝ), 0 ≤ Wb a (bn j) * rr (if j = 0 then 1 else j) ^ 2 / 2 * d ^ 2 + uu a l j * x ^ 2 + Q3 (dN a l j) x s t + D3 (NN a l (if j = 0 then 1 else j + 1)) (GG a l 0 j) (GG a l 1 j) d x s t
  rw [rdens,wf,B]
  --> ⊢ 0 ≤ Wb a (bn j) * ((r ^ 2 * d ^ 2 + ↑l * (↑l + 1) * x ^ 2) / 2) + r ^ 2 * vf a r * x ^ 2 + Q3 (dN a l j) x s t + …
  by_cases J : j=0
  --> J : j = 0
  · subst J
    --> hj : 0 < nC;  p : rr 0 < r;  q : r < rr (0 + 1);  r0 : 0 ≤ rr 0;  g1 : rr 0 < rr (0 + 1)
    --> g2 : bn 0 < 1792;  g3 : ↑(bn 0) ≤ 256 * rr 0;  g4 : 256 * rr (0 + 1) ≤ ↑(bn 0) + 1;  B : bi r = bn 0
    --> w : 0 ≤ Wb a (bn 0);  u✝ : uu a l 0 ≤ Wb a (bn 0) * ↑l * (↑l + 1) / 2 + r ^ 2 * vf a r
    --> u : uu a l 0 * x ^ 2 ≤ (Wb a (bn 0) * ↑l * (↑l + 1) / 2 + r ^ 2 * vf a r) * x ^ 2
    --> E : ∀ {e : ℕ} {c : ℝ}, (psd 4 fun i k => up4 a l 0 e c (4 * min i k + max i k)) → ∀ (d : ℝ), 0 ≤ Wb a (bn 0) * c ^ 2 / 2 * d ^ 2 + uu a l 0 * x ^ 2 + Q3 (dN a l 0) x s t + D3 (NN a l e) (GG a l 0 0) (GG a l 1 0) d x s t
    --> e : r - rr 0 = c * (rr (0 + 1) - rr 0)
    --> N : ∀ (k : ℕ), NI a l 0 r k = (1 - c) * NN a l 0 k + c * NN a l (0 + 1) k
    --> e0 : ∀ (d : ℝ), 0 ≤ Wb a (bn 0) * rr (if 0 = 0 then 1 else 0) ^ 2 / 2 * d ^ 2 + uu a l 0 * x ^ 2 + Q3 (dN a l 0) x s t + D3 (NN a l (if 0 = 0 then 1 else 0 + 0)) (GG a l 0 0) (GG a l 1 0) d x s t
    --> e1 : ∀ (d : ℝ), 0 ≤ Wb a (bn 0) * rr (if 0 = 0 then 1 else 0) ^ 2 / 2 * d ^ 2 + uu a l 0 * x ^ 2 + Q3 (dN a l 0) x s t + D3 (NN a l (if 0 = 0 then 1 else 0 + 1)) (GG a l 0 0) (GG a l 1 0) d x s t
    --> ⊢ 0 ≤ Wb a (bn 0) * … + r ^ 2 * vf a r * x ^ 2 + Q3 (dN a l 0) x s t + D3 (NI a l 0 r) (GG a l 0 0) (GG a l 1 0) d x s t
    have e0 := e0 (c*d)
    --> e0 : 0 ≤ … * (c * d) ^ 2 + uu a l 0 * x ^ 2 + Q3 (dN a l 0) x s t + D3 … (GG a l 0 0) (GG a l 1 0) (c * d) x s t
    obtain ⟨n,-,-,-,G⟩ := b a ha l hl
    --> n : ∀ k < 3, NN a l 0 k = 0 ∧ NN a l nC k = 0;  G : ∀ k < 2, GG a l k 0 = 0
    simp only [z,sub_zero,zero_add] at e
    --> e : r = c * rr 1
    simp only [if_true,D3,N,zero_add,G 0 (by omega),G 1 (by omega),(n 0 (by omega)).1,(n 1 (by omega)).1,(n 2 (by omega)).1] at e0 ⊢
    --> e0 : 0 ≤ Wb a (bn 0) * rr 1 ^ 2 / 2 * (c * d) ^ 2 + uu a l 0 * x ^ 2 + Q3 (dN a l 0) x s t + 2 * (c * d * (NN a l 1 0 * x + NN a l 1 1 * s + NN a l 1 2 * t) + 0 * x * (NN a l 1 1 * x + NN a l 1 3 * s + NN a l 1 4 * t) + 0 * x * (NN a l 1 2 * x + NN a l 1 4 * s + NN a l 1 5 * t))
    --> ⊢ 0 ≤ … + 2 * (d * (((1 - c) * 0 + c * NN a l 1 0) * x + ((1 - c) * 0 + c * NN a l 1 1) * s + ((1 - c) * 0 + c * NN a l 1 2) * t) + 0 * x * (((1 - c) * 0 + c * NN a l 1 1) * x + ((1 - c) * NN a l 0 3 + c * NN a l 1 3) * s + ((1 - c) * NN a l 0 4 + c * NN a l 1 4) * t) + 0 * x * (((1 - c) * 0 + c * NN a l 1 2) * x + ((1 - c) * NN a l 0 4 + c * NN a l 1 4) * s + ((1 - c) * NN a l 0 5 + c * NN a l 1 5) * t))
    rw [e] at u ⊢; /-> u : uu a l 0 * x ^ 2 ≤ (Wb a (bn 0) * ↑l * (↑l + 1) / 2 + (c * rr 1) ^ 2 * vf a (c * rr 1)) * x ^ 2  ⊢ 0 ≤ Wb a (bn 0) * (((c * rr 1) ^ 2 * d ^ 2 + ↑l * (↑l + 1) * x ^ 2) / 2) + (c * rr 1) ^ 2 * vf a (c * rr 1) * x ^ 2 + Q3 (dN a l 0) x s t + … -/ linarith only [u,e0]
  --> J : ¬j = 0
  · have e0 := mul_nonneg c1 (e0 d); have e1 := mul_nonneg c0 (e1 d)
    --> e0 : 0 ≤ (1 - c) * (… + …)
    --> e1 : 0 ≤ c * (Wb a (bn j) * rr (if j = 0 then 1 else j) ^ 2 / 2 * d ^ 2 + uu a l j * x ^ 2 + Q3 (dN a l j) x s t + D3 (NN a l (if j = 0 then 1 else j + 1)) (GG a l 0 j) (GG a l 1 j) d x s t)
    have : Wb a (bn j)*rr j^2*d^2≤Wb a (bn j)*r^2*d^2 := by gcongr
    simp only [if_neg J,D3,N,add_zero] at e0 e1 ⊢; linarith only [u,e0,e1,this]
def LS (a l k n : ℕ) (R : ℝ → ℝ) := ∑ j ∈ range n, GG a l k j*∫ r in rr j..rr (j+1), R r
lemma cells_le (h : R.Facts) {f : ℝ → ℝ} (i : Integrable f) (p : ∀ r>rr nC, 0≤f r) :
    ∑ j ∈ range nC, ∫ r in rr j..rr (j+1), f r≤∫ r in Set.Ioi 0, f r := by
  rw [intervalIntegral.sum_integral_adjacent_intervals (fun _ _ => i.intervalIntegrable),h.1.1,
    ← intervalIntegral.integral_interval_add_Ioi (a:=0) (b:=rr nC) i.integrableOn i.integrableOn]
  --> ⊢ ∫ (x : ℝ) in 0..rr nC, f x ≤ (∫ (x : ℝ) in 0..rr nC, f x) + ∫ (x : ℝ) in Set.Ioi (rr nC), f x ∂volume
  exact le_add_of_nonneg_right (setIntegral_nonneg measurableSet_Ioi p)
lemma radB (T : T.Facts) (h : R.Facts) {a l} (ha : a<12) (hl : l<4) {f : ℝ → ℝ} (t : Test f) :
    -(LS a l 0 nC f^2+LS a l 1 nC f^2)≤radialEnergy (wf a) (vf a) l f := by
  have c := t.1.continuous
  --> c : Continuous f
  have c' := t.1.continuous_deriv (by simp)
  --> c' : Continuous (deriv f)
  have i : Integrable fun r => rdens a l r (f r) (deriv f r) := by
    have one {u F : ℝ → ℝ} (hu : LocallyIntegrable u) (hF : Continuous F) (h : ∀ r, f r=0 → deriv f r=0 → F r=0) : Integrable fun r => u r*F r :=
      hu.integrable_smul_right_of_hasCompactSupport hF (.intro (IsCompact.union t.2 t.2.deriv) fun r hr => h r (image_eq_zero_of_notMem_tsupport fun e => hr (.inl e)) (image_eq_zero_of_notMem_tsupport fun e => hr (.inr e)))
    exact (one (st_l (Wb a)) (by fun_prop) fun r p q => by simp [p,q]).fun_add (one (vf_l a) (by fun_prop) fun r p q => by simp [p])
  refine le_trans ?_ (cells_le h i fun r hr => ?_)
  swap
  --> r : ℝ;  hr : r > rr nC
  --> ⊢ 0 ≤ wf a r * ((r ^ 2 * deriv f r ^ 2 + ↑l * (↑l + 1) * f r ^ 2) / 2) + r ^ 2 * vf a r * f r ^ 2
  · have r7 : 7<r := lt_of_le_of_lt h.1.2 hr
    have rp : 0<r := by linarith
    have v := vf_b T ha rp hr.le
    --> v : -r * Zt a nC + mf a r * r ^ 2 ≤ r ^ 2 * vf a r
    rw [mf,bi,min_eq_left (Nat.le_floor (by push_cast; linarith))] at v
    --> v : -r * Zt a nC + Mb a 1792 * r ^ 2 ≤ r ^ 2 * vf a r
    obtain ⟨m,z⟩ := h.2.2.1 a ha
    --> m : 0 ≤ Mb a 1792;  z : Zt a nC ≤ 7 * Mb a 1792
    have : Zt a nC≤r*Mb a 1792 := by nlinarith
    exact add_nonneg (mul_nonneg (wf0 _ _) (by positivity)) (mul_nonneg (by nlinarith) (sq_nonneg _))
  --> ⊢ … ≤ ∑ j ∈ range nC, ∫ (r : ℝ) in rr j..rr (j + 1), wf a r * ((r ^ 2 * deriv f r ^ 2 + ↑l * (↑l + 1) * f r ^ 2) / 2) + r ^ 2 * vf a r * f r ^ 2
  let S (j) := -Q3 (NN a l j) (f (rr j)) (LS a l 0 j f) (LS a l 1 j f)
  refine le_trans (b:=∑ j ∈ range nC, (S (j+1)-S j)) ?_ (sum_le_sum fun j hj => ?_)
  --> ⊢ -(LS a l 0 nC f ^ 2 + LS a l 1 nC f ^ 2) ≤ ∑ j ∈ range nC, (S (j + 1) - S j)
  · obtain ⟨n,p,q,r,-⟩ := h.2.2.2.1 a ha l hl
    --> n : ∀ k < 3, NN a l 0 k = 0 ∧ NN a l nC k = 0;  p : NN a l nC 3 = 1;  q : NN a l nC 4 = 0
    --> r : NN a l nC 5 = 1
    have z (k) : LS a l k 0 f=0 := by simp [LS]
    rw [sum_range_sub]; simp only [S,Q3,z,p,q,r,n 0 (by omega),n 1 (by omega),n 2 (by omega)]; /-> ⊢ … ≤ -(0 * (f (rr nC) * f (rr nC)) + 0 * (f (rr nC) * LS a l 0 nC f) * 2 + 0 * (f (rr nC) * LS a l 1 nC f) * 2 + 1 * (LS a l 0 nC f * LS a l 0 nC f) + 0 * (LS a l 0 nC f * LS a l 1 nC f) * 2 + 1 * (LS a l 1 nC f * LS a l 1 nC f)) - -(0 * (f (rr 0) * f (rr 0)) + 0 * (f (rr 0) * 0) * 2 + 0 * (f (rr 0) * 0) * 2 + NN a l 0 3 * (0 * 0) + NN a l 0 4 * (0 * 0) * 2 + NN a l 0 5 * (0 * 0)) -/ linarith
  --> j : ℕ;  hj : j ∈ range nC  ⊢ S (j + 1) - S j ≤ …
  rw [mem_range] at hj
  --> hj : j < nC
  have g := (h.2.1 j hj).1
  --> g : rr j < rr (j + 1)
  let s (k) (r : ℝ) := LS a l k j f+GG a l k j*∫ x in rr j..r, f x
  have D (r) : HasDerivAt (fun r => -Q3 (NI a l j r) (f r) (s 0 r) (s 1 r)) (-(Q3 (dN a l j) (f r) (s 0 r) (s 1 r)+D3 (NI a l j r) (GG a l 0 j) (GG a l 1 j) (deriv f r) (f r) (s 0 r) (s 1 r))) r := by
    have x := (t.1.differentiable (by simp) r).hasDerivAt
    --> x : HasDerivAt f (deriv f r) r
    have y (k) : HasDerivAt (s k) (GG a l k j*f r) r := ((c.integral_hasStrictDerivAt _ r).hasDerivAt.const_mul _).const_add _
    have n (k) : HasDerivAt (NI a l j · k) (1*dN a l j k) r := (((hasDerivAt_id' r).sub_const _).mul_const _).const_add _
    exact (((((((n 0).fun_mul (x.fun_mul x)).fun_add (((n 1).fun_mul (x.fun_mul (y 0))).mul_const 2)).fun_add (((n 2).fun_mul (x.fun_mul (y 1))).mul_const 2)).fun_add ((n 3).fun_mul ((y 0).fun_mul (y 0)))).fun_add (((n 4).fun_mul ((y 0).fun_mul (y 1))).mul_const 2)).fun_add ((n 5).fun_mul ((y 1).fun_mul (y 1)))).fun_neg.congr_deriv (by unfold Q3 D3; ring)
  have := intervalIntegral.sub_le_integral_of_hasDeriv_right_of_le g.le (fun r _ => (D r).continuousAt.continuousWithinAt) (fun r _ => (D r).hasDerivWithinAt) i.integrableOn
    (fun r hr => by linarith [cellp T h ha hl hj hr.1 hr.2 (deriv f r) (f r) (s 0 r) (s 1 r)])
  --> this : -Q3 (NI a l j (rr (j + 1))) (f (rr (j + 1))) (s 0 (rr (j + 1))) (s 1 (rr (j + 1))) - -Q3 (NI a l j (rr j)) (f (rr j)) (s 0 (rr j)) (s 1 (rr j)) ≤ ∫ (y : ℝ) in rr j..rr (j + 1), rdens a l y (f y) (deriv f y)
  have n0 : NI a l j (rr j)=NN a l j := by ext k; /-> k : ℕ  ⊢ NI a l j (rr j) k = NN a l j k -/ simp [NI]
  have n1 : NI a l j (rr (j+1))=NN a l (j+1) := by ext k; rw [NI,dN,mul_div_cancel₀ _ (sub_pos.2 g).ne']; /-> k : ℕ  ⊢ NN a l j k + (NN a l (j + 1) k - NN a l j k) = NN a l (j + 1) k -/ ring
  simpa only [S,s,n0,n1,LS,sum_range_succ,intervalIntegral.integral_same,mul_zero,add_zero,rdens] using this
lemma dualB (h : R.Facts) {a l k m} (ha : a<12) (hl : l<4) (hk : k<2) (hm : m ∈ Icc (-(l:ℕ):ℤ) l) {f : Space → ℝ} (t : Test f) :
    2*LS a l k nC (partialWave (nu a) l m f)≤cst a l k+∫ x, f x^2 := by
  have p (l R) : 0≤radialEnergy (fun _ => 0) (fun _ => 1) l R := integral_nonneg fun r => by simp only [Pi.zero_apply]; /-> hl : l✝ < 4;  hm : m ∈ Icc (-↑l✝) ↑l✝;  R : ℝ → ℝ;  r : ℝ  ⊢ 0 ≤ 0 * ((r ^ 2 * deriv R r ^ 2 + ↑l * (↑l + 1) * R r ^ 2) / 2) + r ^ 2 * 1 * R r ^ 2 -/ positivity
  --> p : ∀ (l : ℕ) (R : ℝ → ℝ), 0 ≤ radialEnergy (fun x => 0) (fun x => 1) l R
  have b := sum_radialEnergy_le (w:=fun _ => 0) (v:=fun _ => 1) (nu a) 4 t (by simp) continuous_const.locallyIntegrable (Continuous.locallyIntegrable (by fun_prop)) measurable_const measurable_const fun R _ => p _ R
  --> b : ∑ l ∈ range 4, ∑ m ∈ Icc (-↑l) ↑l, radialEnergy (fun x => 0) (fun x => 1) l (partialWave (nu a) l m f) ≤ ∫ (x : Space), 0 * (gradSq f x / 2) + 1 * f x ^ 2
  have b := (single_le_sum (fun _ _ => sum_nonneg fun _ _ => p _ _) (mem_range.2 hl)).trans b
  --> b : ∑ i ∈ Icc (-↑l) ↑l, radialEnergy (fun x => 0) (fun x => 1) l (partialWave (nu a) l i f) ≤ …
  have b := (single_le_sum (fun _ _ => p _ _) hm).trans b
  --> b : radialEnergy (fun x => 0) (fun x => 1) l (partialWave (nu a) l m f) ≤ …
  have u := test_partialWave t (nu a) l m
  --> u : Test (partialWave (nu a) l m f)
  generalize partialWave (nu a) l m f=g at b u ⊢
  --> g : ℝ → ℝ
  --> b : radialEnergy (fun x => 0) (fun x => 1) l g ≤ ∫ (x : Space), 0 * (gradSq f x / 2) + 1 * f x ^ 2
  --> u : Test g  ⊢ 2 * LS a l k nC g ≤ cst a l k + ∫ (x : Space), f x ^ 2
  have c := u.1.continuous
  --> c : Continuous g
  simp only [radialEnergy,zero_mul,zero_add,mul_one,one_mul] at b
  --> b : ∫ (r : ℝ) in Set.Ioi 0, r ^ 2 * g r ^ 2 ≤ ∫ (x : Space), f x ^ 2
  have i : Integrable fun r => r^2*g r^2 := (u.integrable_mul (f:=fun r => r^2*g r) (by fun_prop)).congr (.of_forall fun r => by ring)
  refine le_trans ?_ (add_le_add le_rfl ((cells_le h i fun _ _ => by positivity).trans b))
  --> ⊢ 2 * LS a l k nC g ≤ cst a l k + ∑ j ∈ range nC, ∫ (r : ℝ) in rr j..rr (j + 1), r ^ 2 * g r ^ 2
  rw [LS,cst,mul_sum,← sum_add_distrib]
  --> ⊢ ∑ i ∈ range nC, 2 * (GG a l k i * ∫ (r : ℝ) in rr i..rr (i + 1), g r) ≤ ∑ x ∈ range nC, ((if x = 0 then 0 else (rr (x + 1) - rr x) * (GG a l k x / rr x) ^ 2) + ∫ (r : ℝ) in rr x..rr (x + 1), r ^ 2 * g r ^ 2)
  refine sum_le_sum fun j hj => ?_
  --> j : ℕ;  hj : j ∈ range nC
  --> ⊢ 2 * (GG a l k j * ∫ (r : ℝ) in rr j..rr (j + 1), g r) ≤ (if j = 0 then 0 else (rr (j + 1) - rr j) * (GG a l k j / rr j) ^ 2) + ∫ (r : ℝ) in rr j..rr (j + 1), r ^ 2 * g r ^ 2
  obtain ⟨g1,-,-,-,g2⟩ := h.2.1 j (mem_range.1 hj)
  --> g1 : rr j < rr (j + 1);  g2 : j = 0 ∨ 0 < rr j
  split_ifs with J
  --> J : j = 0
  --> ⊢ 2 * (GG a l k j * ∫ (r : ℝ) in rr j..rr (j + 1), g r) ≤ 0 + ∫ (r : ℝ) in rr j..rr (j + 1), r ^ 2 * g r ^ 2
  · subst J; rw [(h.2.2.2.1 a ha l hl).2.2.2.2 k hk]
    --> hj : 0 ∈ range nC;  g1 : rr 0 < rr (0 + 1);  g2 : 0 = 0 ∨ 0 < rr 0
    --> ⊢ 2 * (0 * ∫ (r : ℝ) in rr 0..rr (0 + 1), g r) ≤ 0 + ∫ (r : ℝ) in rr 0..rr (0 + 1), r ^ 2 * g r ^ 2
    simpa using intervalIntegral.integral_nonneg (μ:=volume) (f:=fun r => r^2*g r^2) g1.le fun _ _ => by positivity
  --> J : ¬j = 0
  --> ⊢ 2 * (GG a l k j * ∫ (r : ℝ) in rr j..rr (j + 1), g r) ≤ (rr (j + 1) - rr j) * (GG a l k j / rr j) ^ 2 + ∫ (r : ℝ) in rr j..rr (j + 1), r ^ 2 * g r ^ 2
  have r0 := g2.resolve_left J
  --> r0 : 0 < rr j
  have := intervalIntegral.integral_mono_on (μ:=volume) (f:=fun r => 2*(GG a l k j*g r)) (g:=fun r => (GG a l k j/rr j)^2+r^2*g r^2) g1.le (Continuous.intervalIntegrable (by fun_prop) _ _) (Continuous.intervalIntegrable (by fun_prop) _ _) fun r hr => by
    --> r : ℝ;  hr : r ∈ Set.Icc (rr j) (rr (j + 1))
    --> ⊢ 2 * (GG a l k j * g r) ≤ (GG a l k j / rr j) ^ 2 + r ^ 2 * g r ^ 2
    have : rr j^2*g r^2≤r^2*g r^2 := by gcongr; /-> ⊢ rr j ≤ r -/ exact hr.1
    have e : GG a l k j*g r=GG a l k j/rr j*(rr j*g r) := by field_simp
    linarith [sq_nonneg (GG a l k j/rr j-rr j*g r)]
  --> this : ∫ (u : ℝ) in rr j..rr (j + 1), 2 * (GG a l k j * g u) ≤ ∫ (u : ℝ) in rr j..rr (j + 1), (GG a l k j / rr j) ^ 2 + u ^ 2 * g u ^ 2
  rwa [intervalIntegral.integral_add intervalIntegrable_const i.intervalIntegrable,intervalIntegral.integral_const_mul,intervalIntegral.integral_const_mul,intervalIntegral.integral_const] at this
lemma besB (h : R.Facts) {a l k m} (ha : a<12) (hl : l<4) (hk : k<2) (hm : m ∈ Icc (-(l:ℕ):ℤ) l) {φ : ℕ → Space → ℝ} (o : Orbitals 18 φ) (t : ∀ i, Test (φ i)) :
    ∑ i ∈ range 18, LS a l k nC (partialWave (nu a) l m (φ i))^2≤cst a l k := by
  let c (i) := LS a l k nC (partialWave (nu a) l m (φ i))
  have b := dualB h ha hl hk hm (f:=fun x => ∑ i ∈ range 18, c i*φ i x) (by fun_prop)
  --> b : 2 * LS a l k nC (partialWave (nu a) l m fun x => ∑ i ∈ range 18, c i * φ i x) ≤ cst a l k + ∫ (x : Space), (∑ i ∈ range 18, c i * φ i x) ^ 2
  have n : ∫ x, (∑ i ∈ range 18, c i*φ i x)^2=∑ i ∈ range 18, c i^2 := by
    simp only [sq]; rw [integral_sum_mul_sum _ _ _ _ (by intros; /-> a✝¹ : i✝ ∈ range 18;  a✝ : j✝ ∈ range 18  ⊢ Integrable (fun x => φ i✝ x * φ j✝ x) volume -/ fun_prop)]
    --> ⊢ ∑ i ∈ range 18, ∑ j ∈ range 18, (c i * ∫ (x : Space), φ i x * φ j x) * c j = ∑ x ∈ range 18, c x * c x
    refine sum_congr rfl fun i hi => ?_
    --> i : ℕ;  hi : i ∈ range 18  ⊢ ∑ j ∈ range 18, (c i * ∫ (x : Space), φ i x * φ j x) * c j = c i * c i
    rw [sum_congr rfl fun j hj => by rw [o.2 i (mem_range.1 hi) j (mem_range.1 hj)]]; /-> ⊢ ∑ j ∈ range 18, (c i * if i = j then 1 else 0) * c j = c i * c i -/ simp [mem_range.1 hi]
  have p : partialWave (nu a) l m (fun x => ∑ i ∈ range 18, c i*φ i x)=fun r => ∑ i ∈ range 18, c i*partialWave (nu a) l m (φ i) r := by
    ext r; simp only [partialWave,mul_sum]
    --> r : ℝ
    --> ⊢ ∫ (ω : Space), ∑ i ∈ range 18, solidHarmonic l m ω * (c i * φ i (nu a + r • ω)) ∂solidAngle = ∑ i ∈ range 18, c i * ∫ (ω : Space), solidHarmonic l m ω * φ i (nu a + r • ω) ∂solidAngle
    rw [integral_finsetSum _ fun i _ => integrable_solidAngle (by have := (t i).1.continuous; /-> i : ℕ;  x✝ : i ∈ range 18;  this : Continuous (φ i)  ⊢ Continuous fun ω => solidHarmonic l m ω * (c i * φ i (nu a + r • ω)) -/ fun_prop)]
    --> ⊢ ∑ i ∈ range 18, ∫ (a_1 : Space), solidHarmonic l m a_1 * (c i * φ i (nu a + r • a_1)) ∂solidAngle = …
    simp only [mul_left_comm _ (c _),integral_const_mul]
  have q : LS a l k nC (fun r => ∑ i ∈ range 18, c i*partialWave (nu a) l m (φ i) r)=∑ i ∈ range 18, c i*LS a l k nC (partialWave (nu a) l m (φ i)) := by
    simp only [LS,mul_sum]; rw [sum_comm]; refine sum_congr rfl fun j _ => ?_
    --> j : ℕ;  x✝ : j ∈ range nC
    --> ⊢ GG a l k j * ∫ (r : ℝ) in rr j..rr (j + 1), … = ∑ x ∈ range 18, c x * (GG a l k j * ∫ (r : ℝ) in rr j..rr (j + 1), partialWave (nu a) l m (φ x) r)
    rw [intervalIntegral.integral_finset_sum fun i _ => ((test_partialWave (t i) _ _ _).1.continuous.intervalIntegrable _ _).const_mul _,mul_sum]
    --> ⊢ ∑ i ∈ range 18, GG a l k j * ∫ (x : ℝ) in rr j..rr (j + 1), c i * partialWave (nu a) l m (φ i) x = …
    simp only [intervalIntegral.integral_const_mul,mul_left_comm]
  rw [n,p,q] at b; simp only [c,sq] at b ⊢; /-> b : 2 * ∑ x ∈ range 18, LS a l k nC (partialWave (nu a) l m (φ x)) * LS a l k nC (partialWave (nu a) l m (φ x)) ≤ cst a l k + ∑ x ∈ range 18, LS a l k nC (partialWave (nu a) l m (φ x)) * LS a l k nC (partialWave (nu a) l m (φ x))  ⊢ ∑ x ∈ range 18, LS a l k nC (partialWave (nu a) l m (φ x)) * LS a l k nC (partialWave (nu a) l m (φ x)) ≤ cst a l k -/ linarith
lemma atomB (T : T.Facts) (h : R.Facts) {a} (ha : a<12) {φ : ℕ → Space → ℝ} (o : Orbitals 18 φ) (t : ∀ i, Test (φ i)) :
    -∑ l ∈ range 3, (2*(l:ℝ)+1)*(cst a l 0+cst a l 1)≤∑ i ∈ range 18, ∫ x, wf a ‖x-nu a‖*(gradSq (φ i) x/2)+vf a ‖x-nu a‖*φ i x^2 := by
  refine le_trans ?_ (sum_le_sum fun i _ => sum_radialEnergy_le (w:=wf a) (nu a) 3 (t i) (fun r _ => wf0 a r) (st_l _) (vf_l a) (st_m _) (Measurable.add (by unfold sf; fun_prop) (st_m (Mb a))) fun f u => ?_)
  --> ⊢ … ≤ ∑ i ∈ range 18, ∑ l ∈ range 3, ∑ m ∈ Icc (-↑l) ↑l, radialEnergy (wf a) (vf a) l (partialWave (nu a) l m (φ i))
  · rw [sum_comm,← sum_neg_distrib]; refine sum_le_sum fun l hl => ?_
    --> l : ℕ;  hl : l ∈ range 3
    --> ⊢ -((2 * ↑l + 1) * (cst a l 0 + cst a l 1)) ≤ ∑ x ∈ range 18, ∑ m ∈ Icc (-↑l) ↑l, radialEnergy (wf a) (vf a) l (partialWave (nu a) l m (φ x))
    have hl : l<4 := by rw [mem_range] at hl; /-> hl : l < 3 -/ omega
    rw [sum_comm]
    --> ⊢ … ≤ ∑ y ∈ Icc (-↑l) ↑l, ∑ x ∈ range 18, radialEnergy (wf a) (vf a) l (partialWave (nu a) l y (φ x))
    refine le_trans ?_ (card_nsmul_le_sum _ _ (-(cst a l 0+cst a l 1)) fun m hm => le_trans ?_ (sum_le_sum fun i _ => radB T h ha hl (test_partialWave (t i) _ _ _)))
    --> ⊢ -((2 * ↑l + 1) * (cst a l 0 + cst a l 1)) ≤ #(Icc (-↑l) ↑l) • -(cst a l 0 + cst a l 1)
    · rw [show (Icc (-l:ℤ) l).card=2*l+1 by rw [Int.card_Icc]; omega,nsmul_eq_mul]; push_cast; /-> ⊢ -((2 * ↑l + 1) * (cst a l 0 + cst a l 1)) ≤ (2 * ↑l + 1) * -(cst a l 0 + cst a l 1) -/ linarith
    --> m : ℤ;  hm : m ∈ Icc (-↑l) ↑l
    --> ⊢ -(cst a l 0 + cst a l 1) ≤ ∑ i ∈ range 18, -(LS a l 0 nC (partialWave (nu a) l m (φ i)) ^ 2 + LS a l 1 nC (partialWave (nu a) l m (φ i)) ^ 2)
    rw [sum_neg_distrib,sum_add_distrib]
    --> ⊢ -(cst a l 0 + cst a l 1) ≤ -(∑ x ∈ range 18, LS a l 0 nC (partialWave (nu a) l m (φ x)) ^ 2 + ∑ x ∈ range 18, LS a l 1 nC (partialWave (nu a) l m (φ x)) ^ 2)
    exact neg_le_neg (add_le_add (besB h ha hl (by omega) hm o t) (besB h ha hl (by omega) hm o t))
  --> i : ℕ;  x✝ : i ∈ range 18;  f : ℝ → ℝ;  u : Test f  ⊢ 0 ≤ radialEnergy (wf a) (vf a) 3 f
  have z (k) (hk : k<2) : LS a 3 k nC f=0 := sum_eq_zero fun j hj => by rw [h.2.2.2.2.2.1 a ha k hk j (mem_range.1 hj),zero_mul]
  simpa [z] using radB T h ha (l:=3) (by omega) u
end
end

-- Module U
def U.Facts : Prop :=
  (∀ «p» : ℕ, «p» < Numerics.«nM» → ((0 : ℝ) < (Numerics.«ga» «p»))) ∧
  (∀ «i» : ℕ, «i» < (18 : ℕ) → ((0 : ℝ) < (Numerics.«gW» «i» «i»))) ∧
  ((((Numerics.«ENN» + (∑ «p» ∈ Finset.range Numerics.«nM», (∑ «q» ∈ Finset.range Numerics.«nM», (((Numerics.«gD» «p» «q») + (Numerics.«gD» «p» «q»)) * (Numerics.«gH» «p» «q»))))) + ((∑ «p» ∈ Finset.range Numerics.«nM», (∑ «q» ∈ Finset.range («p» + (1 : ℕ)), ((Nat.cast (if («q» = «p») then (1 : ℕ) else (2 : ℕ)) : ℝ) * (Numerics.«gF» «p» «q»)))) / (2 : ℝ)))) < (-(180.157 : ℝ))) ∧
  True
section
noncomputable section
open QM Finset Numerics Real
open Filter Topology
lemma CJ_lim {F G : ℕ → Space → ℝ} {f g} (a : Converges F f) (b : Converges G g) :
    Rapid f ∧ Rapid g →     Tendsto (fun n => CJ (F n) (G n)) atTop (𝓝 (CJ f g)) := by
  rintro ⟨rf,rg⟩
  --> rf : Rapid f;  rg : Rapid g
  have e {f g} (a : Rapid f) (b : Rapid g) : CJ f g=∫ x : Config 2, 1/‖x 0-x 1‖*(f (x 0)*g (x 1)) := by
    rw [(integral_two_particles ((Weight.mul_rapid (by fun_prop) (a.pair b)).integrable)).1]
    --> ⊢ CJ f g = ∫ (y : Space) (z : Space), 1 / ‖![y, z] 0 - ![y, z] 1‖ * (f (![y, z] 0) * g (![y, z] 1))
    simp [CJ,div_eq_inv_mul]
  have r {F : ℕ → Space → ℝ} {f} (a : Converges F f) (n) : Rapid (F n) := ⟨a.1 n,fun k => (a.2 k).imp fun _ h => h n⟩
  simp only [e rf rg,e (r a _) (r b _)]
  --> ⊢ Tendsto (fun n => ∫ (x : Config 2), 1 / ‖x 0 - x 1‖ * (F n (x 0) * G n (x 1))) atTop (𝓝 (∫ (x : Config 2), 1 / ‖x 0 - x 1‖ * (f (x 0) * g (x 1))))
  refine Converges.integral_mul ⟨fun n => ((r a n).pair (r b n)).1,fun k => ?_,?_⟩ (by fun_prop)
  --> k : ℕ  ⊢ ∃ C, ∀ (n : ℕ) (x : Config 2), (1 + ‖x‖) ^ k * |F n (x 0) * G n (x 1)| ≤ C
  · obtain ⟨C,c⟩ := a.2 k; obtain ⟨D,d⟩ := b.2 k
    --> C : ℝ;  c : ∀ (n : ℕ) (x : Space), (1 + ‖x‖) ^ k * |F n x| ≤ C;  D : ℝ
    --> d : ∀ (n : ℕ) (x : Space), (1 + ‖x‖) ^ k * |G n x| ≤ D
    refine ⟨C*D,fun n x => le_trans ?_ (mul_le_mul (c n (x 0)) (d n (x 1)) (by positivity) (le_trans (by positivity) (c 0 0)))⟩
    --> n : ℕ;  x : Config 2
    --> ⊢ (1 + ‖x‖) ^ k * |F n (x 0) * G n (x 1)| ≤ (1 + ‖x 0‖) ^ k * |F n (x 0)| * ((1 + ‖x 1‖) ^ k * |G n (x 1)|)
    have : ‖x‖≤‖x 0‖+‖x 1‖ := (pi_norm_le_iff_of_nonneg (by positivity)).2 (by simp [Fin.forall_fin_two])
    rw [mul_mul_mul_comm,← mul_pow,abs_mul]; gcongr
    --> ⊢ 1 + ‖x‖ ≤ (1 + ‖x 0‖) * (1 + ‖x 1‖)
    nlinarith [norm_nonneg (x 0),norm_nonneg (x 1)]
  --> ⊢ ∀ᵐ (x : Config 2), Tendsto (fun x_1 => F x_1 (x 0) * G x_1 (x 1)) atTop (𝓝 (f (x 0) * g (x 1)))
  · filter_upwards [ae_particle a.3 (0:Fin 2),ae_particle b.3 (1:Fin 2)] with x p q using p.mul q
lemma cv_mul {F : ℕ → Space → ℝ} {f} (a : Converges F f) {c : ℕ → ℝ} {d} (h : Tendsto c atTop (𝓝 d)) :
    Converges (fun n x => c n*F n x) fun x => d*f x := by
  obtain ⟨B,b⟩ := h.abs.bddAbove_range
  have := a.bounded_mul (G:=fun n _ => c n) (g:=fun _ => d) (fun _ => measurable_const) (fun n _ => b ⟨n,rfl⟩) (.of_forall fun _ _ => h)
  simpa only [mul_comm] using this
lemma ap_mul {F : ℕ → Space → ℝ} {f} (a : Approximates F f) {c : ℕ → ℝ} {d} (h : Tendsto c atTop (𝓝 d)) :
    Approximates (fun n x => c n*F n x) fun x => d*f x := by
  have e (v : Space) (c : ℝ) (f : Space → ℝ) : pd v (fun x => c*f x)=fun x => c*pd v f x := by
    ext x; change fderiv ℝ (c • f) x v=_; rw [fderiv_const_smul_field]; rfl
  exact ⟨fun n => (a.const_mul (c n)).1 n,(a.const_mul d).2,cv_mul a.3 h,fun v => by simpa only [e] using cv_mul (a.4 v) h⟩
lemma ap_orth {φ : ℕ → Space → ℝ} (o : Orbitals 18 φ) (m) (hm : m ≤ 18) : ∃ F : ℕ → ℕ → Space → ℝ,
    (∀ i < m, Approximates (F i) (φ i)) ∧ ∀ᶠ n in atTop, ∀ i < m, ∀ j < m, ∫ x, F i n x*F j n x=if i=j then 1 else 0 := by
  induction m with
  --> hm : 0 ≤ 18  ⊢ ∃ F, (∀ i < 0, Approximates (F i) (φ i)) ∧ ∀ᶠ (n : ℕ) in atTop, ∀ i < 0, ∀ j < 0, …
  | zero => exact ⟨0,by simp,by simp⟩
  | succ m ih =>
    --> ih : m ≤ 18 → ∃ F, (∀ i < m, Approximates (F i) (φ i)) ∧ ∀ᶠ (n : ℕ) in atTop, ∀ i < m, ∀ j < m, ∫ (x : Space), F i n x * F j n x = if i = j then 1 else 0
    --> hm : m + 1 ≤ 18
    --> ⊢ ∃ F, (∀ i < m + 1, Approximates (F i) (φ i)) ∧ ∀ᶠ (n : ℕ) in atTop, ∀ i < m + 1, ∀ j < m + 1, …
    obtain ⟨F,a,b⟩ := ih (by omega)
    --> F : ℕ → ℕ → Space → ℝ;  a : ∀ i < m, Approximates (F i) (φ i)
    --> b : ∀ᶠ (n : ℕ) in atTop, ∀ i < m, ∀ j < m, ∫ (x : Space), F i n x * F j n x = if i = j then 1 else 0
    have g (k) (hk : k ≤ m) : ∃ G, Approximates G (φ m) ∧ ∀ᶠ n in atTop, ∀ i < k, ∫ x, F i n x*G n x=0 := by
      induction k with
      --> hk : 0 ≤ m
      --> ⊢ ∃ G, Approximates G (φ m) ∧ ∀ᶠ (n : ℕ) in atTop, ∀ i < 0, ∫ (x : Space), F i n x * G n x = 0
      | zero => simpa using Trial.exists_approximates (o.trial m hm)
      | succ k ih =>
        --> ih : k ≤ m → ∃ G, Approximates G (φ m) ∧ ∀ᶠ (n : ℕ) in atTop, ∀ i < k, ∫ (x : Space), F i n x * G n x = 0
        --> hk : k + 1 ≤ m
        --> ⊢ ∃ G, Approximates G (φ m) ∧ ∀ᶠ (n : ℕ) in atTop, ∀ i < k + 1, ∫ (x : Space), F i n x * G n x = 0
        obtain ⟨G,c,d⟩ := ih (by omega)
        --> G : ℕ → Space → ℝ;  c : Approximates G (φ m)
        --> d : ∀ᶠ (n : ℕ) in atTop, ∀ i < k, ∫ (x : Space), F i n x * G n x = 0
        have l := ((a k hk).value.mul c.3).integral.neg
        --> l : Tendsto (fun x => -∫ (x_1 : Space), F k x x_1 * G x x_1) atTop (𝓝 (-∫ (x : Space), φ k x * φ m x))
        rw [o.2 k (by omega) m hm,if_neg (by omega)] at l
        --> l : Tendsto (fun x => -∫ (x_1 : Space), F k x x_1 * G x x_1) atTop (𝓝 (-0))
        have := c.add (ap_mul (a k hk) l)
        --> this : Approximates (fun n x => G n x + (-∫ (x : Space), F k n x * G n x) * F k n x) fun x => φ m x + -0 * φ k x
        simp only [neg_zero,zero_mul,add_zero] at this
        --> this : Approximates (fun n x => G n x + (-∫ (x : Space), F k n x * G n x) * F k n x) fun x => φ m x
        refine ⟨_,this,?_⟩
        --> ⊢ ∀ᶠ (n : ℕ) in atTop, ∀ i < k + 1, ∫ (x : Space), F i n x * (G n x + (-∫ (x : Space), F k n x * G n x) * F k n x) = 0
        filter_upwards [b,d] with n b d i hi
        --> n : ℕ;  b : ∀ i < m, ∀ j < m, ∫ (x : Space), F i n x * F j n x = if i = j then 1 else 0
        --> d : ∀ i < k, ∫ (x : Space), F i n x * G n x = 0;  i : ℕ;  hi : i < k + 1
        have t1 := (c.1 n).trial; have t2 := ((a k hk).1 n).trial; have t3 := ((a i (by omega)).1 n).trial
        --> t1 : Trial (G n);  t2 : Trial (F k n);  t3 : Trial (F i n)
        simp only [mul_add,mul_left_comm (F i n _)]
        --> ⊢ ∫ (x : Space), F i n x * G n x + (-∫ (x : Space), F k n x * G n x) * (F i n x * F k n x) = 0
        rw [integral_add (by fun_prop) (by fun_prop),integral_const_mul,b i (by omega) k hk]
        --> ⊢ ((∫ (a : Space), F i n a * G n a) + (-∫ (x : Space), F k n x * G n x) * if i = k then 1 else 0) = 0
        by_cases e : i=k
        --> e : i = k
        · simp [e]
        --> e : ¬i = k
        · simp [e,d i (by omega)]
    obtain ⟨G,c,d⟩ := g m le_rfl
    --> G : ℕ → Space → ℝ;  c : Approximates G (φ m)
    --> d : ∀ᶠ (n : ℕ) in atTop, ∀ i < m, ∫ (x : Space), F i n x * G n x = 0
    have l := (c.value.mul c.3).integral
    --> l : Tendsto (fun n => ∫ (x : Space), G n x * G n x) atTop (𝓝 (∫ (x : Space), φ m x * φ m x))
    rw [o.2 m hm m hm,if_pos rfl] at l
    --> l : Tendsto (fun n => ∫ (x : Space), G n x * G n x) atTop (𝓝 1)
    have p := ap_mul c (l.sqrt.inv₀ (by simp))
    --> p : Approximates (fun n x => (√(∫ (x : Space), G n x * G n x))⁻¹ * G n x) fun x => (√1)⁻¹ * φ m x
    refine ⟨fun i => if i=m then fun n x => (√(∫ y, G n y*G n y))⁻¹*G n x else F i,fun i hi => ?_,?_⟩
    --> i : ℕ;  hi : i < m + 1
    --> ⊢ Approximates ((fun i => if i = m then fun n x => (√(∫ (y : Space), G n y * G n y))⁻¹ * G n x else F i) i) (φ i)
    · by_cases e : i=m
      --> e : i = m
      · simpa [e] using p
      --> e : ¬i = m
      · simpa [e] using a i (by omega)
    --> ⊢ ∀ᶠ (n : ℕ) in atTop, ∀ i < m + 1, ∀ j < m + 1, ∫ (x : Space), (fun i => if i = m then fun n x => (√(∫ (y : Space), G n y * G n y))⁻¹ * G n x else F i) i n x * (fun i => if i = m then fun n x => (√(∫ (y : Space), G n y * G n y))⁻¹ * G n x else F i) j n x = if i = j then 1 else 0
    filter_upwards [b,d,l.eventually (lt_mem_nhds one_pos)] with n b d l i hi j hj
    --> n : ℕ;  b : ∀ i < m, ∀ j < m, ∫ (x : Space), F i n x * F j n x = if i = j then 1 else 0
    --> d : ∀ i < m, ∫ (x : Space), F i n x * G n x = 0;  l : 0 < ∫ (x : Space), G n x * G n x;  i : ℕ
    --> hi : i < m + 1;  j : ℕ;  hj : j < m + 1
    --> ⊢ ∫ (x : Space), (if i = m then … else F i) n x * (if j = m then … else F j) n x = if i = j then 1 else 0
    by_cases e : i=m <;> by_cases f : j=m <;> simp only [e,f,if_true,if_false]
    --> e : i = m;  f : j = m
    --> ⊢ ∫ (x : Space), (√(∫ (y : Space), G n y * G n y))⁻¹ * G n x * ((√(∫ (y : Space), G n y * G n y))⁻¹ * G n x) = 1
    · simp only [mul_mul_mul_comm _ (G n _) _ (G n _),integral_const_mul]
      --> ⊢ (√(∫ (y : Space), G n y * G n y))⁻¹ * (√(∫ (y : Space), G n y * G n y))⁻¹ * ∫ (a : Space), G n a * G n a = 1
      rw [← mul_inv,mul_self_sqrt l.le,inv_mul_cancel₀ l.ne']
    --> e : i = m;  f : ¬j = m
    --> ⊢ ∫ (x : Space), (√(∫ (y : Space), G n y * G n y))⁻¹ * G n x * F j n x = if m = j then 1 else 0
    · simp only [mul_assoc,mul_comm (G n _) (F j n _),integral_const_mul,d j (by omega)]; /-> ⊢ (√(∫ (y : Space), G n y * G n y))⁻¹ * 0 = if m = j then 1 else 0 -/ simp [Ne.symm f]
    --> e : ¬i = m;  f : j = m  ⊢ ∫ (x : Space), F i n x * ((√(∫ (y : Space), G n y * G n y))⁻¹ * G n x) = 0
    · simp only [mul_left_comm (F i n _),integral_const_mul,d i (by omega),mul_zero]
    --> e : ¬i = m;  f : ¬j = m  ⊢ ∫ (x : Space), F i n x * F j n x = if i = j then 1 else 0
    · exact b i (by omega) j (by omega)
lemma ex_orb (h : A.Facts) {φ : ℕ → Space → ℝ} {u} (o : Orbitals 18 φ) (l : EE φ<u) : ∃ ψ : Fin 18 → Space → ℝ, AreOrbitals ψ ∧ hartreeFock nuclei ψ ψ<u := by
  obtain ⟨F,a,b⟩ := ap_orth o 18 le_rfl
  --> F : ℕ → ℕ → Space → ℝ;  a : ∀ i < 18, Approximates (F i) (φ i)
  --> b : ∀ᶠ (n : ℕ) in atTop, ∀ i < 18, ∀ j < 18, ∫ (x : Space), F i n x * F j n x = if i = j then 1 else 0
  have A {i} (hi : i ∈ range 18) : Approximates (F (i%18)) (φ i) := by
    rw [Nat.mod_eq_of_lt (mem_range.1 hi)]; /-> ⊢ Approximates (F i) (φ i) -/ exact a i (mem_range.1 hi)
  have c {F G H K : ℕ → Space → ℝ} {f g h k} (a : Approximates F f) (b : Approximates G g) (c : Approximates H h) (d : Approximates K k) :
      Tendsto (fun n => CJ (F n*G n) (H n*K n)) atTop (𝓝 (CJ (f*g) (h*k))) :=
    CJ_lim (a.value.mul b.3) (c.value.mul d.3) (by have := a.2; have := b.2; have := c.2; have := d.2; constructor <;> (rw [Pi.mul_def]; fun_prop))
  have t : Tendsto (fun n => EE fun i => F (i%18) n) atTop (𝓝 (EE φ)) :=
    ((((tendsto_finset_sum _ fun i hi => (A hi).tendsto_form₁ (A hi) VN_w).const_mul 2).const_add ENN).add
      ((tendsto_finset_sum _ fun i hi => tendsto_finset_sum _ fun j hj => c (A hi) (A hi) (A hj) (A hj)).const_mul 2)).sub
      (tendsto_finset_sum _ fun i hi => tendsto_finset_sum _ fun j hj => c (A hi) (A hj) (A hj) (A hi))
  obtain ⟨n,p,q⟩ := (b.and (t.eventually (gt_mem_nhds l))).exists
  --> n : ℕ;  p : ∀ i < 18, ∀ j < 18, ∫ (x : Space), F i n x * F j n x = if i = j then 1 else 0
  --> q : (EE fun i => F (i % 18) n) < u
  have T (i) := (a (i%18) (by omega)).1 n
  --> T : ∀ (i : ℕ), Test (F (i % 18) n)
  have O : Orbitals 18 fun i => F (i%18) n := ⟨fun i _ => (T i).trial,fun i hi j hj => by simpa only [Nat.mod_eq_of_lt hi,Nat.mod_eq_of_lt hj] using p i hi j hj⟩
  exact ⟨_,⟨fun i => ⟨(T i).1,(T i).2⟩,fun i j => by simpa only [Fin.val_inj] using O.2 i i.2 j j.2⟩,(hf_eq h O fun i => (T i).trial).trans_lt q⟩
lemma tri_sum (n) (f : ℕ → ℕ → ℝ) (h : ∀ p q, f p q=f q p) :
    ∑ p ∈ range n, ∑ q ∈ range (p+1), (if q=p then 1 else 2)*f p q=∑ p ∈ range n, ∑ q ∈ range n, f p q := by
  induction n with
  | zero => simp
  | succ n ih =>
    rw [sum_range_succ,ih]
    have : ∑ q ∈ range n, (if q=n then 1 else 2)*f n q=2*∑ q ∈ range n, f n q := by
      rw [mul_sum]; exact sum_congr rfl fun q hq => by rw [if_neg (mem_range.1 hq).ne]
    simp only [sum_range_succ,this,sum_add_distrib,if_true]
    rw [sum_congr rfl fun q _ => h q n]; ring
lemma bz_eq (x) : bz x=boys 0 x := by
  unfold bz; split_ifs with h; /-> h : x < 123e-8  ⊢ boys 0 x = boys 0 x -/ rfl
  --> h : ¬x < 123e-8  ⊢ spi * (erf √x / √x) = boys 0 x
  have p : 0<x := by linarith
  have := softCoulomb_eq_erf 1 (sqrt_pos.2 p).ne'
  --> this : softCoulomb 1 √x = erf (1 * √x) / √x
  rw [one_mul] at this
  --> this : softCoulomb 1 √x = erf √x / √x
  rw [← this,softCoulomb_eq_boys,sq_sqrt p.le,spi]; /-> ⊢ √π / 2 * (2 * 1 / √π * boys 0 (1 ^ 2 * x)) = boys 0 x -/ field_simp
def bas (p : ℕ) := gto (ga p) (pt (gc p)) 0
lemma upperB (h : A.Facts) (u : U.Facts) : ∃ ψ : Fin 18 → Space → ℝ, AreOrbitals ψ ∧ hartreeFock nuclei ψ ψ< -180.157 := by
  obtain ⟨a,w,l,-⟩ := u
  --> a : ∀ p < nM, 0 < ga p;  w : ∀ i < 18, 0 < gW i i
  --> l : ENN + ∑ p ∈ range nM, ∑ q ∈ range nM, (gD p q + gD p q) * gH p q + (∑ p ∈ range nM, ∑ q ∈ range (p + 1), ↑(if q = p then 1 else 2) * gF p q) / 2 < -180.157
  try simp only [mem_range] at a w
  have t : ∀ p<nM, Trial (bas p) := fun p hp => by have := a p hp; unfold bas; /-> p : ℕ;  hp : p < nM;  this : 0 < ga p  ⊢ Trial (gto (ga p) (pt (gc p)) 0) -/ fun_prop (disch:=assumption)
  have ab {p q} (hp : p ∈ range nM) (hq : q ∈ range nM) := add_pos (a p (mem_range.1 hp)) (a q (mem_range.1 hq))
  --> ab : ∀ {p q : ℕ}, p ∈ range nM → q ∈ range nM → 0 < ga p + ga q
  have o : Orbitals 18 (combine nM bas gU) := orbitals_of_gramSchmidt t gS gC gW
    (fun p hp q hq => by rw [gS,Finset.prod_range]; /-> p : ℕ;  hp : p < nM;  q : ℕ;  hq : q < nM  ⊢ ∫ (y : Space), bas p y * bas q y = ∏ i, qm_overlap (ga p) (gc p ↑i) 0 (ga q) (gc q ↑i) 0 -/ exact gto_overlap (add_pos (a p hp) (a q hq)))
    (fun j _ i _ => by rw [gW]; all_goals simp only [Finset.sum_range]) (fun i p => by rw [gU]; all_goals simp only [Finset.sum_range]) w
  refine ex_orb h o (lt_of_eq_of_lt ?_ l)
  --> ⊢ EE (combine nM bas gU) = ENN + ∑ p ∈ range nM, ∑ q ∈ range nM, (gD p q + gD p q) * gH p q + (∑ p ∈ range nM, ∑ q ∈ range (p + 1), ↑(if q = p then 1 else 2) * gF p q) / 2
  have e : Elements (form (molecule 36 18 nuclei)) ENN (form₁ VN) CJ := by
    have := elements_molecule 36 18 nuclei
    --> this : Elements (form (molecule 36 18 nuclei)) (nuclearRepulsion nuclei) (form₁ fun y => -(List.map (fun n => n.1 / ‖y - n.2‖) nuclei).sum) fun ρ σ => ∫ (y : Space) (z : Space), ρ y * σ z / ‖y - z‖
    simp only [enn h,vnn h,neg_neg] at this; /-> this : Elements (form (molecule 36 18 nuclei)) ENN (form₁ fun y => VN y) … -/ exact this
  have d := (e.single o o rfl).symm.trans (e.density (P:=gD) (Q:=gD) t o o rfl (fun _ _ => rfl) (fun _ _ => rfl))
  have hs (p q F) : hermiteSum (ga p) (pt (gc p)) 0 (ga q) (pt (gc q)) 0 F=gK p q*F ![0,0,0] := by
    simp [hermiteSum,gK,prod_range_succ,pt,mul_assoc]
  have H : ∀ p ∈ range nM, ∀ q ∈ range nM, form₁ VN (bas p) (bas q)=gH p q := by
    intro p hp q hq
    --> p : ℕ;  hp : p ∈ range nM;  q : ℕ;  hq : q ∈ range nM
    have tp := t p (mem_range.1 hp); have tq := t q (mem_range.1 hq)
    --> tp : Trial (bas p);  tq : Trial (bas q)
    rw [form₁_eq VN_w tp tq,gH]; refine congrArg₂ _ ?_ ?_
    --> ⊢ ∑ k, (∫ (x : Space), pd (unit k) (bas p) x * pd (unit k) (bas q) x) / 2 = ∑ k ∈ range 3, (∏ j ∈ range 3, if j = k then qm_slopes (ga p) (gc p j) 0 (ga q) (gc q j) 0 else qm_overlap (ga p) (gc p j) 0 (ga q) (gc q j) 0) / 2
    · simp only [bas,gto_slopes (ab hp hq),Finset.sum_range,Finset.prod_range,Fin.val_inj]; /-> ⊢ ∑ x, (∏ x_1, if x_1 = x then qm_slopes (ga p) ((pt (gc p)).ofLp x_1) (0 x_1) (ga q) ((pt (gc q)).ofLp x_1) (0 x_1) else qm_overlap (ga p) ((pt (gc p)).ofLp x_1) (0 x_1) (ga q) ((pt (gc q)).ofLp x_1) (0 x_1)) / 2 = ∑ x, (∏ x_1, if x_1 = x then qm_slopes (ga p) (gc p ↑x_1) 0 (ga q) (gc q ↑x_1) 0 else qm_overlap (ga p) (gc p ↑x_1) 0 (ga q) (gc q ↑x_1) 0) / 2 -/ rfl
    --> ⊢ ∫ (x : Space), VN x * (bas p x * bas q x) = ∑ a ∈ range 12, -ZZ a * (2 * π / (ga p + ga q) * (gK p q * boys 0 ((ga p + ga q) * ∑ k ∈ range 3, (gP p q k - XX a k) ^ 2)))
    simp only [VN,sum_mul]
    --> ⊢ ∫ (x : Space), ∑ i ∈ range 12, -ZZ i * (1 / ‖x - nu i‖) * (bas p x * bas q x) = …
    rw [integral_finsetSum _ (by intros; /-> a✝ : i✝ ∈ range 12  ⊢ Integrable (fun x => -ZZ i✝ * (1 / ‖x - nu i✝‖) * (bas p x * bas q x)) volume -/ fun_prop)]
    --> ⊢ ∑ i ∈ range 12, ∫ (a : Space), -ZZ i * (1 / ‖a - nu i‖) * (bas p a * bas q a) = …
    refine sum_congr rfl fun i _ => ?_
    --> i : ℕ;  x✝ : i ∈ range 12
    --> ⊢ … = -ZZ i * (2 * π / (ga p + ga q) * (gK p q * boys 0 ((ga p + ga q) * ∑ k ∈ range 3, (gP p q k - XX i k) ^ 2)))
    simp only [mul_assoc,integral_const_mul,bas,gto_coulomb (ab hp hq),hs,hermiteCoulomb_zero]
    --> ⊢ -ZZ i * (2 * π / (ga p + ga q) * (gK p q * ((-2 * (ga p + ga q)) ^ 0 * boys 0 ((ga p + ga q) * ((productCentre (ga p) (pt (gc p)) (ga q) (pt (gc q)) - nu i).ofLp 0 ^ 2 + (productCentre (ga p) (pt (gc p)) (ga q) (pt (gc q)) - nu i).ofLp 1 ^ 2 + (productCentre (ga p) (pt (gc p)) (ga q) (pt (gc q)) - nu i).ofLp 2 ^ 2))))) = …
    simp [sum_range_succ,productCentre,gP,nu,pt]
  have G : ∀ p ∈ range nM, ∀ q ∈ range nM, ∀ r ∈ range nM, ∀ s ∈ range nM, CJ (bas p*bas q) (bas r*bas s)=gG p q r s := by
    intro p hp q hq r hr s hS
    --> p : ℕ;  hp : p ∈ range nM;  q : ℕ;  hq : q ∈ range nM;  r : ℕ;  hr : r ∈ range nM;  s : ℕ
    --> hS : s ∈ range nM
    simp only [CJ,Pi.mul_apply,bas,gto_repulsion (ab hp hq) (ab hr hS),hs]
    --> ⊢ 2 * π ^ 2 * √(π / (ga p + ga q + (ga r + ga s))) / ((ga p + ga q) * (ga r + ga s)) * (gK p q * (gK r s * ((-1) ^ (![0, 0, 0] 0 + ![0, 0, 0] 1 + ![0, 0, 0] 2) * hermiteCoulomb 0 ((ga p + ga q) * (ga r + ga s) / (ga p + ga q + (ga r + ga s))) (![0, 0, 0] + ![0, 0, 0]) (productCentre (ga p) (pt (gc p)) (ga q) (pt (gc q)) - productCentre (ga r) (pt (gc r)) (ga s) (pt (gc s)))))) = gG p q r s
    simp [hermiteCoulomb_zero,gG,bz_eq,sum_range_succ,productCentre,gP,pt]
  have K (p q) : gK p q=gK q p := by
    refine prod_congr rfl fun k _ => ?_
    --> k : ℕ;  x✝ : k ∈ range 3
    --> ⊢ qm_product (ga p) (gc p k) 0 (ga q) (gc q k) 0 0 = qm_product (ga q) (gc q k) 0 (ga p) (gc p k) 0 0
    unfold qm_product; dsimp only; unfold qm_expansion; simp; /-> ⊢ ga p * ga q / (ga p + ga q) * (gc p k - gc q k) ^ 2 = ga q * ga p / (ga q + ga p) * (gc q k - gc p k) ^ 2 -/ ring
  have P (p q k) : gP p q k=gP q p k := by unfold gP; /-> ⊢ (ga p * gc p k + ga q * gc q k) / (ga p + ga q) = (ga q * gc q k + ga p * gc p k) / (ga q + ga p) -/ ring
  have D (p q) : gD p q=gD q p := by simp only [gD,mul_comm]
  have G1 (p q r s) : gG p q r s=gG q p r s := by simp only [gG,K p q,P p q,add_comm (ga p) (ga q)]
  have G2 (p q r s) : gG p q r s=gG p q s r := by simp only [gG,K r s,P r s,add_comm (ga r) (ga s)]
  have F : ∀ p ∈ range nM, ∀ q ∈ range nM, ∑ r ∈ range nM, ∑ s ∈ range nM, ((gD p q+gD p q)*(gD r s+gD r s)-gD p s*gD q r-gD p s*gD q r)*CJ (bas p*bas q) (bas r*bas s)=gF p q := by
    intro p hp q hq
    --> p : ℕ;  hp : p ∈ range nM;  q : ℕ;  hq : q ∈ range nM
    have sy (f : ℕ → ℕ → ℝ) : ∑ r ∈ range nM, ∑ s ∈ range nM, f r s=∑ r ∈ range nM, ∑ s ∈ range nM, (f r s+f s r)/2 := by
      simp only [← sum_div,sum_add_distrib]; rw [sum_comm (f:=fun r s => f s r)]; /-> ⊢ … = (∑ x ∈ range nM, ∑ x_1 ∈ range nM, f x x_1 + ∑ y ∈ range nM, ∑ x ∈ range nM, f y x) / 2 -/ ring
    unfold gF; push_cast
    --> ⊢ … = ∑ x ∈ range nM, ∑ x_1 ∈ range (x + 1), (if x_1 = x then 1 else 2) * ((4 * gD p q * gD x x_1 - gD p x_1 * gD q x - gD p x * gD q x_1) * gG p q x x_1)
    rw [tri_sum _ _ (fun r s => by rw [G2 p q r s,D r s]; ring),sy]
    --> ⊢ ∑ r ∈ range nM, ∑ s ∈ range nM, (… + ((gD p q + gD p q) * (gD s r + gD s r) - gD p r * gD q s - gD p r * gD q s) * CJ (bas p * bas q) (bas s * bas r)) / 2 = ∑ p_1 ∈ range nM, ∑ q_1 ∈ range nM, (4 * gD p q * gD p_1 q_1 - gD p q_1 * gD q p_1 - gD p p_1 * gD q q_1) * gG p q p_1 q_1
    refine sum_congr rfl fun r hr => sum_congr rfl fun s hs => ?_
    --> r : ℕ;  hr : r ∈ range nM;  s : ℕ;  hs : s ∈ range nM
    --> ⊢ … = (4 * gD p q * gD r s - gD p s * gD q r - gD p r * gD q s) * gG p q r s
    rw [G p hp q hq r hr s hs,G p hp q hq s hs r hr,G2 p q r s,D r s]; /-> ⊢ ((… - gD p s * gD q r - gD p s * gD q r) * gG p q s r + ((gD p q + gD p q) * (gD s r + gD s r) - gD p r * gD q s - gD p r * gD q s) * gG p q s r) / 2 = (4 * gD p q * gD s r - gD p s * gD q r - gD p r * gD q s) * gG p q s r -/ ring
  rw [sum_congr rfl fun p hp => sum_congr rfl (F p hp),sum_congr rfl fun p hp => sum_congr rfl fun q hq => congrArg ((gD p q+gD p q)*·) (H p hp q hq)] at d
  push_cast
  --> ⊢ EE (combine nM bas gU) = … + (∑ x ∈ range nM, ∑ x_1 ∈ range (x + 1), (if x_1 = x then 1 else 2) * gF x x_1) / 2
  rw [tri_sum _ gF (fun p q => sum_congr rfl fun r _ => sum_congr rfl fun s _ => by rw [G1 p q,D p q]; ring),← d,EE]; simp only [sum_sub_distrib]; ring
end
end

-- Module Main
def Main.Facts : Prop :=
  (∀ «t» : ℕ, «t» < (3211265 : ℕ) → ((((Numerics.«isq» «t») * (Numerics.«isq» «t»)) ≤ «t») ∧ («t» < (((Numerics.«isq» «t») + (1 : ℕ)) * ((Numerics.«isq» «t») + (1 : ℕ)))))) ∧
  (∀ «c» : ℕ, «c» < (8 : ℕ) → ((«c» ≥ (2 : ℕ)) ∨ ((Numerics.«bad» «c» (13 : ℕ) (0 : ℕ) (0 : ℕ) (0 : … (the rest restates the numerics in Lean)
theorem Facts.A (h : _root_.Facts) : A.Facts :=
  ⟨h.1, trivial⟩
theorem Facts.T (h : _root_.Facts) : T.Facts :=
  ⟨h.2.1, h.2.2.1, trivial⟩
theorem Facts.R (h : _root_.Facts) : R.Facts := …  -- left out, as it's much like another proof
theorem Facts.U (h : _root_.Facts) : U.Facts :=
  ⟨h.2.2.2.2.2.2.2.2.2.1, h.2.2.2.2.2.2.2.2.2.2.1, h.2.2.2.2.2.2.2.2.2.2.2.1, trivial⟩
theorem Facts.Main (h : _root_.Facts) : Main.Facts := …  -- left out, as it's much like another proof
section
noncomputable section
open QM Finset Numerics Real
def InB (x s : ℕ) (t : ℝ) := (x:ℝ)≤32000*(t+16) ∧ 32000*(t+16)≤x+s
lemma csub (a b : ℕ) : ((a-b:ℕ):ℝ)=max ((a:ℝ)-b) 0 := by
  rcases le_total a b with h|h <;> simp [h]
lemma lohi (c : ℕ) {x s t} (h : InB x s t) : (lo1 c x s:ℝ)≤(32000*(t+16)-32*c)^2 ∧ (32000*(t+16)-32*c)^2≤hi1 c x s := by
  obtain ⟨p,q⟩ := h
  --> p : ↑x ≤ 32000 * (t + 16);  q : 32000 * (t + 16) ≤ ↑x + ↑s
  rw [sq,← abs_mul_abs_self]; simp only [lo1,hi1,Nat.cast_mul,Nat.cast_max,csub]; push_cast
  --> ⊢ max (max (32 * ↑c - (↑x + ↑s)) 0) (max (↑x - 32 * ↑c) 0) * max (max (32 * ↑c - (↑x + ↑s)) 0) (max (↑x - 32 * ↑c) 0) ≤ |32000 * (t + 16) - 32 * ↑c| * |32000 * (t + 16) - 32 * ↑c| ∧ |32000 * (t + 16) - 32 * ↑c| * |32000 * (t + 16) - 32 * ↑c| ≤ max (max (32 * ↑c - ↑x) 0) (max (↑x + ↑s - 32 * ↑c) 0) * max (max (32 * ↑c - ↑x) 0) (max (↑x + ↑s - 32 * ↑c) 0)
  constructor <;> apply mul_self_le_mul_self (by positivity) <;> grind
lemma rmx_le (c a k n j) (p : k≤j) (q : j≤k+n) : tb c a j≤rmx c a k n := by
  induction n with
  --> q : j ≤ k + 0  ⊢ tb c a j ≤ rmx c a k 0
  | zero => rw [rmx,show j=k by omega]; /-> ⊢ tb c a k ≤ if 0 = 0 then tb c a k else max (tb c a (k + 0)) (rmx c a k (0 - 1)) -/ simp
  | succ n ih =>
    --> ih : j ≤ k + n → tb c a j ≤ rmx c a k n;  q : j ≤ k + (n + 1)  ⊢ tb c a j ≤ rmx c a k (n + 1)
    rw [rmx,if_neg (by omega)]
    --> ⊢ tb c a j ≤ max (tb c a (k + (n + 1))) (rmx c a k (n + 1 - 1))
    by_cases e : j=k+(n+1)
    --> e : j = k + (n + 1)
    · simp [e]
    --> e : ¬j = k + (n + 1)
    · exact le_max_of_le_right (ih (by omega))
lemma bx_le (h : Main.Facts) (c a) {x y z s} {p : Space} (i : InB x s (p 0)) (j : InB y s (p 1)) (k : InB z s (p 2)) : tb c a (bi ‖p-nu a‖)≤bx c a x y z s := by
  have S (t) : isq (min 3211264 t)=min 1792 (Nat.sqrt t) := by
    rw [Nat.eq_sqrt.2 (h.1 (min 3211264 t) (by omega)),Monotone.map_min (f:=Nat.sqrt) fun _ _ => Nat.sqrt_le_sqrt]; /-> ⊢ min (Nat.sqrt 3211264) t.sqrt = min 1792 t.sqrt -/ norm_num
  have n : (p 0-XX a 0)^2+(p 1-XX a 1)^2+(p 2-XX a 2)^2=_ := nsq3 (p-nu a)
  --> n : (p.ofLp 0 - XX a 0) ^ 2 + (p.ofLp 1 - XX a 1) ^ 2 + (p.ofLp 2 - XX a 2) ^ 2 = ‖p - nu a‖ ^ 2
  simp only [XX] at n
  --> n : (p.ofLp 0 - (↑(cx a 0) / 1000 - 16)) ^ 2 + (p.ofLp 1 - (↑(cx a 1) / 1000 - 16)) ^ 2 + (p.ofLp 2 - (↑(cx a 2) / 1000 - 16)) ^ 2 = ‖p - nu a‖ ^ 2
  obtain ⟨i,i'⟩ := lohi (cx a 0) i; obtain ⟨j,j'⟩ := lohi (cx a 1) j; obtain ⟨k,k'⟩ := lohi (cx a 2) k
  --> i : ↑(lo1 (cx a 0) x s) ≤ (32000 * (p.ofLp 0 + 16) - 32 * ↑(cx a 0)) ^ 2
  --> i' : (32000 * (p.ofLp 0 + 16) - 32 * ↑(cx a 0)) ^ 2 ≤ ↑(hi1 (cx a 0) x s)
  --> j : ↑(lo1 (cx a 1) y s) ≤ (32000 * (p.ofLp 1 + 16) - 32 * ↑(cx a 1)) ^ 2
  --> j' : (32000 * (p.ofLp 1 + 16) - 32 * ↑(cx a 1)) ^ 2 ≤ ↑(hi1 (cx a 1) y s)
  --> k : ↑(lo1 (cx a 2) z s) ≤ (32000 * (p.ofLp 2 + 16) - 32 * ↑(cx a 2)) ^ 2
  --> k' : (32000 * (p.ofLp 2 + 16) - 32 * ↑(cx a 2)) ^ 2 ≤ ↑(hi1 (cx a 2) z s)
  have r0 := norm_nonneg (p-nu a)
  --> r0 : 0 ≤ ‖p - nu a‖
  generalize ‖p-nu a‖=r at *
  --> r : ℝ
  --> n : (p.ofLp 0 - (↑(cx a 0) / 1000 - 16)) ^ 2 + (p.ofLp 1 - (↑(cx a 1) / 1000 - 16)) ^ 2 + (p.ofLp 2 - (↑(cx a 2) / 1000 - 16)) ^ 2 = r ^ 2
  --> r0 : 0 ≤ r  ⊢ tb c a (bi r) ≤ bx c a x y z s
  have L (t : ℕ) (H : (t:ℝ)≤(32000*r)^2) : Nat.sqrt (t/15625)≤⌊256*r⌋₊ := by
    have := (Nat.le_div_iff_mul_le (by omega)).1 (Nat.sqrt_le (t/15625))
    --> this : (t / 15625).sqrt * (t / 15625).sqrt * 15625 ≤ t
    generalize Nat.sqrt _=u at *
    --> u : ℕ;  this : u * u * 15625 ≤ t  ⊢ u ≤ ⌊256 * r⌋₊
    rify at this; /-> this : ↑u * ↑u * 15625 ≤ ↑t -/ exact Nat.le_floor (le_of_sq_le_sq (by linarith) (by positivity))
  have U (t : ℕ) (H : (32000*r)^2≤t) : ⌊256*r⌋₊≤Nat.sqrt (t/15625) := by
    rw [Nat.le_sqrt,Nat.le_div_iff_mul_le (by omega)]
    --> ⊢ ⌊256 * r⌋₊ * ⌊256 * r⌋₊ * 15625 ≤ t
    have := mul_self_le_mul_self (by positivity) (Nat.floor_le (a:=256*r) (by positivity))
    --> this : ↑⌊256 * r⌋₊ * ↑⌊256 * r⌋₊ ≤ 256 * r * (256 * r)
    generalize ⌊256*r⌋₊=u at *
    --> u : ℕ;  L : ∀ (t : ℕ), ↑t ≤ (32000 * r) ^ 2 → (t / 15625).sqrt ≤ u
    --> this : ↑u * ↑u ≤ 256 * r * (256 * r)  ⊢ u * u * 15625 ≤ t
    rify; /-> ⊢ ↑u * ↑u * 15625 ≤ ↑t -/ linarith
  simp only [bx,S]
  --> ⊢ tb c a (bi r) ≤ rmx c a (min 1792 ((lo1 (cx a 0) x s + lo1 (cx a 1) y s + lo1 (cx a 2) z s) / 15625).sqrt) (min 1792 ((hi1 (cx a 0) x s + hi1 (cx a 1) y s + hi1 (cx a 2) z s) / 15625).sqrt - min 1792 ((lo1 (cx a 0) x s + lo1 (cx a 1) y s + lo1 (cx a 2) z s) / 15625).sqrt)
  exact rmx_le _ _ _ _ _ (min_le_min le_rfl (L _ (by push_cast; linarith))) (le_trans (min_le_min le_rfl (U _ (by push_cast; linarith))) le_add_tsub)
lemma bad_le (h : Main.Facts) (c n) (p : Space) : ∀ x y z, bad c n x y z=0 → InB x (125*2^n) (p 0) → InB y (125*2^n) (p 1) → InB z (125*2^n) (p 2) → ∑ a ∈ range 12, tb c a (bi ‖p-nu a‖)≤cap c := by
  induction n using Nat.strong_induction_on with | _ n ih =>
  --> ih : ∀ m < n, ∀ (x y z : ℕ), bad c m x y z = 0 → InB x (125 * 2 ^ m) (p.ofLp 0) → InB y (125 * 2 ^ m) (p.ofLp 1) → InB z (125 * 2 ^ m) (p.ofLp 2) → ∑ a ∈ range 12, tb c a (bi ‖p - nu a‖) ≤ cap c
  intro x y z b i j k
  --> x y z : ℕ;  b : bad c n x y z = 0;  i : InB x (125 * 2 ^ n) (p.ofLp 0)
  --> j : InB y (125 * 2 ^ n) (p.ofLp 1);  k : InB z (125 * 2 ^ n) (p.ofLp 2)
  rw [bad] at b; (try dsimp only at b); split_ifs at b with u v
  --> u : ∑ a ∈ range 12, bx c a x y z (125 * 2 ^ n) ≤ cap c;  b : 0 = 0
  · exact (sum_le_sum fun a _ => bx_le h c a i j k).trans u
  --> u : ¬∑ a ∈ range 12, bx c a x y z (125 * 2 ^ n) ≤ cap c;  v : ¬n = 0
  --> b : ∑ i ∈ range 2, ∑ j ∈ range 2, ∑ k ∈ range 2, bad c (n - 1) (x + i * (125 * 2 ^ (n - 1))) (y + j * (125 * 2 ^ (n - 1))) (z + k * (125 * 2 ^ (n - 1))) = 0
  obtain _|n := n; omega
  --> ih : ∀ m < n + 1, …;  i : InB x (125 * 2 ^ (n + 1)) (p.ofLp 0)
  --> j : InB y (125 * 2 ^ (n + 1)) (p.ofLp 1);  k : InB z (125 * 2 ^ (n + 1)) (p.ofLp 2)
  --> u : ¬∑ a ∈ range 12, bx c a x y z (125 * 2 ^ (n + 1)) ≤ cap c;  v : ¬n + 1 = 0
  --> b : ∑ i ∈ range 2, ∑ j ∈ range 2, ∑ k ∈ range 2, bad c (n + 1 - 1) (x + i * (125 * 2 ^ (n + 1 - 1))) (y + j * (125 * 2 ^ (n + 1 - 1))) (z + k * (125 * 2 ^ (n + 1 - 1))) = 0
  have H {x t} (i : InB x (125*2^(n+1)) t) : ∃ e ∈ range 2, InB (x+e*(125*2^n)) (125*2^n) t := by
    unfold InB at *; push_cast at *; rw [pow_succ] at i
    --> ih : ∀ m < n + 1, ∀ (x y z : ℕ), bad c m x y z = 0 → ↑x ≤ 32000 * (p.ofLp 0 + 16) ∧ 32000 * (p.ofLp 0 + 16) ≤ ↑x + 125 * 2 ^ m → ↑y ≤ 32000 * (p.ofLp 1 + 16) ∧ 32000 * (p.ofLp 1 + 16) ≤ ↑y + 125 * 2 ^ m → ↑z ≤ 32000 * (p.ofLp 2 + 16) ∧ 32000 * (p.ofLp 2 + 16) ≤ ↑z + 125 * 2 ^ m → …
    --> i✝ : ↑x✝ ≤ 32000 * (p.ofLp 0 + 16) ∧ 32000 * (p.ofLp 0 + 16) ≤ ↑x✝ + 125 * 2 ^ (n + 1)
    --> j : ↑y ≤ 32000 * (p.ofLp 1 + 16) ∧ 32000 * (p.ofLp 1 + 16) ≤ ↑y + 125 * 2 ^ (n + 1)
    --> k : ↑z ≤ 32000 * (p.ofLp 2 + 16) ∧ 32000 * (p.ofLp 2 + 16) ≤ ↑z + 125 * 2 ^ (n + 1);  v : ¬False
    --> b : ∑ x ∈ range 2, ∑ x_1 ∈ range 2, ∑ x_2 ∈ range 2, bad c n (x✝ + x * (125 * 2 ^ n)) (y + x_1 * (125 * 2 ^ n)) (z + x_2 * (125 * 2 ^ n)) = 0
    --> i : ↑x ≤ 32000 * (t + 16) ∧ 32000 * (t + 16) ≤ ↑x + 125 * (2 ^ n * 2)
    --> ⊢ ∃ e ∈ range 2, ↑x + ↑e * (125 * 2 ^ n) ≤ 32000 * (t + 16) ∧ 32000 * (t + 16) ≤ ↑x + ↑e * (125 * 2 ^ n) + 125 * 2 ^ n
    by_cases q : 32000*(t+16)≤x+125*2^n
    --> q : 32000 * (t + 16) ≤ ↑x + 125 * 2 ^ n
    · refine ⟨0,by simp,?_,?_⟩ <;> push_cast <;> linarith
    --> q : ¬32000 * (t + 16) ≤ ↑x + 125 * 2 ^ n
    · refine ⟨1,by simp,?_,?_⟩ <;> push_cast <;> linarith
  obtain ⟨d,hd,i⟩ := H i; obtain ⟨e,he,j⟩ := H j; obtain ⟨f,hf,k⟩ := H k
  --> d : ℕ;  hd : d ∈ range 2;  i : InB (x + d * (125 * 2 ^ n)) (125 * 2 ^ n) (p.ofLp 0);  e : ℕ
  --> he : e ∈ range 2;  j : InB (y + e * (125 * 2 ^ n)) (125 * 2 ^ n) (p.ofLp 1);  f : ℕ;  hf : f ∈ range 2
  --> k : InB (z + f * (125 * 2 ^ n)) (125 * 2 ^ n) (p.ofLp 2)
  simp only [sum_eq_zero_iff] at b
  --> b : ∀ i ∈ range 2, ∀ i_1 ∈ range 2, ∀ i_2 ∈ range 2, bad c (n + 1 - 1) (x + i * (125 * 2 ^ (n + 1 - 1))) (y + i_1 * (125 * 2 ^ (n + 1 - 1))) (z + i_2 * (125 * 2 ^ (n + 1 - 1))) = 0
  exact ih n (by omega) _ _ _ (b d hd e he f hf) i j k
lemma cap_le (h : Main.Facts) (c) (hc : c<2) (p : Space) : ∑ a ∈ range 12, (tb c a (bi ‖p-nu a‖):ℝ)≤cap c := by
  norm_cast
  --> ⊢ ∑ x ∈ range 12, tb c x (bi ‖p - nu x‖) ≤ cap c
  by_cases i : ∀ k, InB 0 (125*2^13) (p k)
  --> i : ∀ (k : Fin 3), InB 0 (125 * 2 ^ 13) (p.ofLp k)
  · exact bad_le h c 13 p 0 0 0 ((h.2.1 c (by omega)).resolve_left (by omega)) (i 0) (i 1) (i 2)
  --> i : ¬∀ (k : Fin 3), InB 0 (125 * 2 ^ 13) (p.ofLp k)
  obtain ⟨k,i⟩ := not_forall.1 i
  --> k : Fin 3;  i : ¬InB 0 (125 * 2 ^ 13) (p.ofLp k)
  refine le_trans (sum_le_sum fun a ha => ?_) (h.2.2.1 c hc)
  --> a : ℕ;  ha : a ∈ range 12  ⊢ tb c a (bi ‖p - nu a‖) ≤ tb c a 1792
  rw [bi,min_eq_left (Nat.le_floor ?_)]
  --> ⊢ ↑1792 ≤ 256 * ‖p - nu a‖
  obtain ⟨u,v⟩ := h.2.2.2.1 a (mem_range.1 ha) k k.2
  --> u : 7000 ≤ cx a ↑k;  v : cx a ↑k ≤ 25000
  have n : |p k-XX a k|≤‖p-nu a‖ := PiLp.norm_apply_le (p-nu a) k
  rw [abs_le,XX] at n; rify at u v
  --> n : -‖p - nu a‖ ≤ p.ofLp k - (↑(cx a ↑k) / 1000 - 16) ∧ p.ofLp k - (↑(cx a ↑k) / 1000 - 16) ≤ ‖p - nu a‖
  --> u : 7000 ≤ ↑(cx a ↑k);  v : ↑(cx a ↑k) ≤ 25000
  by_contra q; push_cast at q; apply i; /-> q : ¬1792 ≤ 256 * ‖p - nu a‖  ⊢ InB 0 (125 * 2 ^ 13) (p.ofLp k) -/ constructor <;> push_cast <;> linarith
lemma st_s (F : ℕ → ℝ) (c : Space) : Slow fun x => F (bi ‖x-c‖) := by
  obtain ⟨C,h⟩ : ∃ C, ∀ r, |F (bi r)|≤C := ⟨_,st_b F⟩
  refine ⟨(st_m F).comp (by fun_prop),?_⟩
  --> ⊢ ∃ C n, ∀ (x : Space), |F (bi ‖x - c‖)| ≤ C * (1 + ‖x‖) ^ n
  first | exact ⟨0,C,fun x => by simpa using h _⟩ | exact ⟨C,0,fun x => by simpa using h _⟩
lemma splitB (h : Main.Facts) {f : Space → ℝ} (t : Trial f) :
    ∑ a ∈ range 12, ∫ x, wf a ‖x-nu a‖*(gradSq f x/2)+vf a ‖x-nu a‖*f x^2≤form₁ (fun x => VN x+VS 0 x+VS om x) f f+((cap 1:ℝ)/100000000-12000)*∫ x, f x^2 := by
  have i (a) : Integrable fun x => wf a ‖x-nu a‖*(gradSq f x/2)+vf a ‖x-nu a‖*f x^2 :=
    ((st_s (Wb a) _).weight.mul_rapid (by fun_prop)).integrable.fun_add ((Weight.add (by unfold sf; fun_prop) (st_s (Mb a) _).weight).mul_rapid (by fun_prop)).integrable
  rw [← integral_finsetSum _ fun a _ => i a,form₁_self (by fun_prop) t,← integral_div,← integral_const_mul,← integral_add (by fun_prop) (by fun_prop),← integral_add (by fun_prop) (by fun_prop)]
  --> ⊢ ∫ (a : Space), ∑ i ∈ range 12, (wf i ‖a - nu i‖ * (gradSq f a / 2) + vf i ‖a - nu i‖ * f a ^ 2) ≤ ∫ (a : Space), gradSq f a / 2 + (VN a + VS 0 a + VS om a) * f a ^ 2 + (↑(cap 1) / 100000000 - 12000) * f a ^ 2
  refine integral_mono (integrable_finsetSum _ fun a _ => i a) (by fun_prop) fun x => ?_
  --> x : Space
  --> ⊢ ∑ i ∈ range 12, (wf i ‖x - nu i‖ * (gradSq f x / 2) + vf i ‖x - nu i‖ * f x ^ 2) ≤ gradSq f x / 2 + (VN x + VS 0 x + VS om x) * f x ^ 2 + (↑(cap 1) / 100000000 - 12000) * f x ^ 2
  have w : ∑ a ∈ range 12, wf a ‖x-nu a‖≤1 := by
    have := cap_le h 0 (by omega) x; rw [h.2.2.2.2.1] at this
    --> this : ∑ a ∈ range 12, ↑(tb 0 a (bi ‖x - nu a‖)) ≤ ↑100000000
    simp only [wf,Wb,← sum_div]; push_cast at this; /-> this : ∑ a ∈ range 12, ↑(tb 0 a (bi ‖x - nu a‖)) ≤ 100000000  ⊢ (∑ i ∈ range 12, ↑(tb 0 i (bi ‖x - nu i‖))) / 100000000 ≤ 1 -/ linarith
  have e (w) : VS w x=∑ a ∈ range 12, ∑ k ∈ range 7, qq (7*a+k)*softCoulomb (1/√(w+vv (7*a+k))) ‖x-nu a‖ := by
    rw [← sum_range_div_mod]; simp only [Nat.div_add_mod]; /-> ⊢ VS w x = ∑ x_1 ∈ range (12 * 7), qq x_1 * softCoulomb (1 / √(w + vv x_1)) ‖x - nu (x_1 / 7)‖ -/ rfl
  have v : ∑ a ∈ range 12, vf a ‖x-nu a‖≤VN x+VS 0 x+VS om x+((cap 1:ℝ)/100000000-12000) := by
    simp only [vf,sf,mf,Mb,e,VN,zero_add,mul_add,sum_add_distrib,sum_sub_distrib,← sum_div,sum_const,card_range,nsmul_eq_mul]
    push_cast; linarith [cap_le h 1 (by omega) x]
  simp only [sum_add_distrib,← sum_mul]
  --> ⊢ (∑ i ∈ range 12, wf i ‖x - nu i‖) * (gradSq f x / 2) + (∑ i ∈ range 12, vf i ‖x - nu i‖) * f x ^ 2 ≤ …
  linarith [mul_le_mul_of_nonneg_right v (sq_nonneg (f x)),mul_le_mul_of_nonneg_right w (show 0≤gradSq f x by unfold gradSq; /-> ⊢ 0 ≤ ∑ k, pd (unit k) f x ^ 2 -/ positivity)]
lemma lowerB (A : A.Facts) (T : T.Facts) (R : R.Facts) (h : Main.Facts) {ψ : Fin 18 → Space → ℝ} (O : AreOrbitals ψ) : -212.959≤hartreeFock nuclei ψ ψ := by
  let φ (i : ℕ) := ψ ⟨i%18,by omega⟩
  have t (i) : Test (φ i) := ⟨(O.1 _).1,(O.1 _).2⟩
  have o : Orbitals 18 φ := ⟨fun i _ => (t i).trial,fun i hi j hj => by simp [φ,O.2,Nat.mod_eq_of_lt hi,Nat.mod_eq_of_lt hj]⟩
  have e : (fun i : Fin 18 => φ i)=ψ := by funext i; /-> i : Fin 18  ⊢ φ ↑i = ψ i -/ simp [φ,Nat.mod_eq_of_lt i.2]
  have n (i) : ∫ x, φ i x^2=1 := by simp [φ,sq,O.2]
  rw [← e,hf_eq A o fun i => (t i).trial]
  --> ⊢ -212.959 ≤ EE φ
  have a := twobody T o fun i => (t i).trial
  --> a : ENN - 2 * JS - 36 * (1 / √(2 * π * om)) + 2 * ∑ i ∈ range 18, form₁ (fun x => VN x + VS 0 x + VS om x) (φ i) (φ i) ≤ EE φ
  have b := sum_le_sum fun a (ha : a ∈ range 12) => atomB T R (mem_range.1 ha) o t
  --> b : ∑ i ∈ range 12, -∑ l ∈ range 3, (2 * ↑l + 1) * (cst i l 0 + cst i l 1) ≤ ∑ i ∈ range 12, ∑ i_1 ∈ range 18, ∫ (x : Space), wf i ‖x - nu i‖ * (gradSq (φ i_1) x / 2) + vf i ‖x - nu i‖ * φ i_1 x ^ 2
  have c := sum_le_sum fun i (_ : i ∈ range 18) => splitB h (t i).trial
  --> c : ∑ i ∈ range 18, ∑ a ∈ range 12, ∫ (x : Space), wf a ‖x - nu a‖ * (gradSq (φ i) x / 2) + vf a ‖x - nu a‖ * φ i x ^ 2 ≤ ∑ i ∈ range 18, (form₁ (fun x => VN x + VS 0 x + VS om x) (φ i) (φ i) + (↑(cap 1) / 100000000 - 12000) * ∫ (x : Space), φ i x ^ 2)
  rw [sum_comm] at c
  --> c : ∑ y ∈ range 12, ∑ x ∈ range 18, ∫ (x_1 : Space), wf y ‖x_1 - nu y‖ * (gradSq (φ x) x_1 / 2) + vf y ‖x_1 - nu y‖ * φ x x_1 ^ 2 ≤ …
  have d := b.trans c
  --> d : ∑ i ∈ range 12, -∑ l ∈ range 3, (2 * ↑l + 1) * (cst i l 0 + cst i l 1) ≤ ∑ i ∈ range 18, (form₁ (fun x => VN x + VS 0 x + VS om x) (φ i) (φ i) + (↑(cap 1) / 100000000 - 12000) * ∫ (x : Space), φ i x ^ 2)
  simp only [n,sum_add_distrib,sum_const,card_range,nsmul_eq_mul,sum_neg_distrib,Nat.cast_ofNat] at d
  --> d : -∑ x ∈ range 12, ∑ l ∈ range 3, (2 * ↑l + 1) * (cst x l 0 + cst x l 1) ≤ ∑ x ∈ range 18, form₁ (fun x => VN x + VS 0 x + VS om x) (φ x) (φ x) + 18 * ((↑(cap 1) / 100000000 - 12000) * 1)
  linarith only [a,d,h.2.2.2.2.2.1]
theorem main : Facts → Claim (-212.959) ∧ ¬Claim (-180.157) := by
  intro h
  --> h : Facts
  obtain ⟨ψ,o,u⟩ := upperB h.A h.U
  --> ψ : Fin 18 → Space → ℝ;  o : AreOrbitals ψ;  u : hartreeFock nuclei ψ ψ < -180.157
  have l : ∀ E ∈ {E | ∃ φ : Fin 18 → Space → ℝ, AreOrbitals φ ∧ E=hartreeFock nuclei φ φ}, -212.959≤E := by
    rintro _ ⟨φ,o,rfl⟩; /-> φ : Fin 18 → Space → ℝ;  o : AreOrbitals φ  ⊢ -212.959 ≤ hartreeFock nuclei φ φ -/ exact lowerB h.A h.T h.R h.Main o
  exact ⟨le_csInf ⟨_,ψ,o,rfl⟩ l,not_le.2 (lt_of_le_of_lt (csInf_le ⟨_,l⟩ ⟨ψ,o,rfl⟩) u)⟩
end
end
```
